# Li₃BN⁺ with bosons: bounds proved in Lean

## Problem

I want rigorous lower and upper bounds on the lowest energy, in hartree, that the following system would have if its 20 electrons were spinless bosons of the same mass and charge: the cluster Li₃BN⁺. The lowest energy is the infimum of the spectrum, whether or not the particles stay together. The nuclei are fixed. The Hamiltonian is the nonrelativistic Coulomb one for point charges, with no other interaction. Energies include the repulsion of the fixed nuclei. The Lean file below gives their positions in bohr, and the masses in electron masses.

## Result

The exact value is between -192.91885 and -154.81464. The bounds differ by 20% of the size of the lower one.

## The claim in Lean 4

```lean
import Mathlib

open MeasureTheory

abbrev Space := EuclideanSpace ℝ (Fin 3)

/-- `N` quantum particles: their masses, their potential energy, and a condition on their wave function. -/
structure Particles (N : ℕ) where
  mass : Fin N → ℝ
  potential : (Fin N → Space) → ℝ
  Allowed : ((Fin N → Space) → ℝ) → Prop

def Particles.IsState {N : ℕ} (S : Particles N) (ψ : (Fin N → Space) → ℝ) : Prop :=
  ContDiff ℝ (⊤ : ℕ∞) ψ ∧ HasCompactSupport ψ ∧ S.Allowed ψ ∧ ∫ x, ψ x ^ 2 = 1

noncomputable def kinetic {N : ℕ} (mass : Fin N → ℝ) (ψ : (Fin N → Space) → ℝ)
    (x : Fin N → Space) : ℝ :=
  ∑ i, ∑ k, fderiv ℝ ψ x (Pi.single i (EuclideanSpace.single k 1)) ^ 2 / (2 * mass i)

noncomputable def Particles.energy {N : ℕ} (S : Particles N) (ψ : (Fin N → Space) → ℝ) : ℝ :=
  ∫ x, (kinetic S.mass ψ x + S.potential x * ψ x ^ 2)

noncomputable def Particles.groundEnergy {N : ℕ} (S : Particles N) : ℝ :=
  sInf (S.energy '' {ψ | S.IsState ψ})

/-- The Pauli principle for electrons, of which the first `up` have spin up and the rest spin down. -/
def Pauli {N : ℕ} (up : ℕ) (ψ : (Fin N → Space) → ℝ) : Prop :=
  ∀ i j : Fin N, i ≠ j → (i.val < up ↔ j.val < up) → ∀ x, ψ (x ∘ Equiv.swap i j) = -ψ x

/-- The Coulomb energy of electrons at `x`, among nuclei given as (charge, position). -/
noncomputable def coulomb {N : ℕ} (nuclei : List (ℝ × Space)) (x : Fin N → Space) : ℝ :=
  ∑ i, ((∑ j ∈ Finset.Iio i, 1 / ‖x i - x j‖) - (nuclei.map fun n => n.1 / ‖x i - n.2‖).sum)

/-- The Coulomb repulsion of the nuclei, with each pair counted once. -/
noncomputable def nuclearRepulsion : List (ℝ × Space) → ℝ
  | [] => 0
  | n :: rest => (rest.map fun m => n.1 * m.1 / ‖n.2 - m.2‖).sum + nuclearRepulsion rest

/-- `N` electrons, `up` of them with spin up, among fixed nuclei. -/
noncomputable def molecule (N up : ℕ) (nuclei : List (ℝ × Space)) : Particles N where
  mass _ := 1
  potential x := coulomb nuclei x + nuclearRepulsion nuclei
  Allowed := Pauli up

/-- The same particles, with a further condition on their wave function. -/
def Particles.restrict {N : ℕ} (S : Particles N) (P : ((Fin N → Space) → ℝ) → Prop) : Particles N :=
  { S with Allowed := fun ψ => S.Allowed ψ ∧ P ψ }

/-- The same particles, with `V` added to their potential energy. -/
def Particles.perturb {N : ℕ} (S : Particles N) (V : (Fin N → Space) → ℝ) : Particles N :=
  { S with potential := fun x => S.potential x + V x }

/-- The energy levels, by the min-max principle. They are counted from 0, with multiplicity. -/
noncomputable def Particles.level {N : ℕ} (S : Particles N) (k : ℕ) : ℝ :=
  sInf {E | ∃ ψ : Fin (k + 1) → (Fin N → Space) → ℝ, ∀ c : Fin (k + 1) → ℝ, ∑ a, c a ^ 2 = 1 →
    S.IsState (∑ a, c a • ψ a) ∧ S.energy (∑ a, c a • ψ a) ≤ E}

noncomputable def mean {N : ℕ} (f ψ : (Fin N → Space) → ℝ) : ℝ :=
  ∫ x, f x * ψ x ^ 2

/-- The value of `A` in the ground state, or its least value if there are several: the lower limit of
`A ψ` as the energy of `ψ` tends to the lowest. -/
noncomputable def Particles.groundValue {N : ℕ} (S : Particles N) (A : ((Fin N → Space) → ℝ) → ℝ) : ℝ :=
  sSup {a | ∃ ε > 0, ∀ ψ, S.IsState ψ → S.energy ψ ≤ S.groundEnergy + ε → a ≤ A ψ}

/-- Moving point charges, among any fixed nuclei. Particles with the same label are identical and have
the same spin projection. They are bosons if that label is in `bosons`, and otherwise fermions. -/
noncomputable def moving (N : ℕ) (mass charge : Fin N → ℝ) (label : Fin N → ℕ) (bosons : List ℕ)
    (fixed : List (ℝ × Space)) : Particles N where
  mass := mass
  potential x := (∑ i, ((∑ j ∈ Finset.Iio i, charge i * charge j / ‖x i - x j‖) +
    (fixed.map fun n => charge i * n.1 / ‖x i - n.2‖).sum)) + nuclearRepulsion fixed
  Allowed ψ := ∀ i j, i ≠ j → label i = label j →
    ∀ x, ψ (x ∘ Equiv.swap i j) = if label i ∈ bosons then ψ x else -ψ x

noncomputable def nuclei : List (ℝ × Space) :=
  [(7, !₂[-1.125, 0.001, 0]), (5, !₂[1.317, -0.019, 0]), (3, !₂[-2.577, -3.118, 0]),
   (3, !₂[-2.379, 3.213, 0]), (3, !₂[5.388, -0.065, 0])]

noncomputable def particles : Particles 20 :=
  moving 20
    (mass := ![1, 1, 1, 1, 1, 1, 1, 1, 1, 1, 1, 1, 1, 1, 1, 1, 1, 1, 1, 1])
    (charge := ![-1, -1, -1, -1, -1, -1, -1, -1, -1, -1, -1, -1, -1, -1, -1, -1, -1, -1, -1, -1])
    (label := ![0, 0, 0, 0, 0, 0, 0, 0, 0, 0, 0, 0, 0, 0, 0, 0, 0, 0, 0, 0])
    (bosons := [0]) (fixed := nuclei)

noncomputable def quantity : ℝ :=
  particles.groundEnergy

def Claim (bound : ℝ) : Prop :=
  bound ≤ quantity
```

## Numerical facts

These assertions were checked in ball arithmetic. The proof assumes them, as the proposition `Facts` about exact real numbers, with their definitions in the namespace `Numerics`. A body of `...` stands for an array in the certificate.

```python
def rr(i: Nat) -> Real: ...
def rad(i: Nat) -> Real: ...
def sc(i: Nat, j: Nat) -> Real: ...
def sb(i: Nat) -> Real: ...
def ss(i: Nat) -> Real: ...
def ex(i: Nat, j: Nat, k: Nat) -> Real: ...
def fb(i: Nat, j: Nat) -> Real: ...
def fc(i: Nat, j: Nat) -> Real: ...
def ee() -> Real: ...
def oa(i: Nat, j: Nat) -> Real: ...
def oc(i: Nat, j: Nat) -> Real: ...
def ox(i: Nat, j: Nat, k: Nat) -> Real: ...
def si(i: Nat, j: Nat) -> Nat: ...
def lo(i: Nat, j: Nat, k: Nat) -> Nat: ...
def hi(i: Nat, j: Nat, k: Nat) -> Nat: ...

def Z(k: Nat) -> Real:
    return 7 if k==0 else 5 if k==1 else 3
def X(k: Nat, d: Nat) -> Real:
    return (-1.125 if k==0 else 1.317 if k==1 else -2.577 if k==2 else -2.379 if k==3 else 5.388) if d==0 else (0.001 if k==0 else -0.019 if k==1 else -3.118 if k==2 else 3.213 if k==3 else -0.065) if d==1 else 0
@table(5,5)
def D(k: Nat, l: Nat) -> Real:
    return 0 if k==l else sqrt(sum((X(k,d)-X(l,d))**2 for d in range(3)))
def UU(a: Real, u: Real) -> Real:
    return 2/sqrt(pi)/sqrt(a)*boys(0,u/a)
def GG(a: Real, u: Real) -> Real:
    return exp(-u/a)/(sqrt(pi)*sqrt(a))**3
nn = sum(Z(k)*Z(l)/D(k,l) if k<l else 0 for k in range(5) for l in range(5))
@table(5,64,30000)
def P(l: Nat, s: Nat, j: Nat) -> Real:
    return sum(0 if sc(l,m)==0 else sc(l,m)*UU(ss(s)+sb(m),rr(j+1)**2) for m in range(18))
@table(5,64,30000)
def W(l: Nat, s: Nat, j: Nat) -> Real:
    return 0 if j==0 else P(l,s,j)-Z(l)/rr(j)
@table(5,64,30000)
def WM(l: Nat,s: Nat,j: Nat) -> Real:
    return 0 if j==0 else W(l,s,j) if j%100==0 else min(W(l,s,j),WM(l,s,j-1))
@table(5,64,300)
def WB(l: Nat,s: Nat,j: Nat) -> Real:
    return WM(l,s,j*100+99)-0.000000001
def B(u: Real) -> Real:
    return (max(u+0.000000001,0)**2-max(u,0)**2)*500000000
def C(u: Real) -> Real:
    return (max(u,0)-max(u+0.000000001,0))*1000000000
@table(5,29000)
def fl(k: Nat, j: Nat) -> Real:
    return 0 if rad(k)<=rr(j) else sum(min(fc(k,m)*B(fb(k,m)-rr(j)),fc(k,m)*B(fb(k,m)-rr(j+1))) for m in range(3000))
def fh(k: Nat, j: Nat) -> Real:
    return 0 if rad(k)<=rr(j) else sum(max(fc(k,m)*B(fb(k,m)-rr(j)),fc(k,m)*B(fb(k,m)-rr(j+1))) for m in range(3000))
def dl(k: Nat, j: Nat) -> Real:
    return 0 if rad(k)<=rr(j) else sum(min(fc(k,m)*C(fb(k,m)-rr(j)),fc(k,m)*C(fb(k,m)-rr(j+1))) for m in range(3000))
@table(5,29000)
def AA(k: Nat, j: Nat) -> Real:
    return (dl(k,j)-max(fl(k,j)**2,fh(k,j)**2))/2+sum(P(k,si(k,j),j) if l==k else ex(k,l,j) for l in range(5))-UU(ss(si(k,j))+ss(si(k,j)),0)/2-ee()
assert rr(0)==0 and all(0<rr(j+1) for j in range(30000))
assert all(0<ss(s) for s in range(64)) and all(0<sb(m) for m in range(18)) and all(0<=sc(k,m) for k in range(5) for m in range(18))
assert all(fb(k,m)+0.000000001<=rad(k) for k in range(5) for m in range(3000)) and all(0<rad(k) and rad(k)<4 for k in range(5)) and all(k==l or rad(k)+rad(l)<=D(k,l) for k in range(5) for l in range(5))
assert 60<=rr(29000) and ee()<=sum(-Z(l)/56 for l in range(5))-UU(ss(63)+ss(63),0)/2
assert all(si(k,j)<64 and 0<=fl(k,j)-Z(k)+rr(j)*AA(k,j) and 0<=fl(k,j)-Z(k)+rr(j+1)*AA(k,j) for j in range(29000) for k in range(5))
assert all(l==k or (0<lo(k,l,j) and lo(k,l,j)<=hi(k,l,j) and hi(k,l,j)<=30000 and rr(lo(k,l,j))<=max(D(k,l)-rr(j+1),rr(j)-rad(k)+rad(l)) and D(k,l)+rr(j+1)<=rr(hi(k,l,j)) and all(b*100+100<=lo(k,l,j) or hi(k,l,j)<=b*100 or ex(k,l,j)<=WB(l,si(k,j),b) or all(b*100+m<lo(k,l,j) or hi(k,l,j)<=b*100+m or ex(k,l,j)<=W(l,si(k,j),b*100+m) for m in range(100)) for b in range(300))) for j in range(29000) for k in range(5) for l in range(5))
low = 20*ee()+nn-sum(sc(k,m)*sc(l,n)*UU(sb(m)+sb(n),D(k,l)**2) for k in range(5) for m in range(18) for l in range(5) for n in range(18))/2
def dd(i: Nat, m: Nat, n: Nat) -> Real:
    return sum((ox(i,m,d)-ox(i,n,d))**2 for d in range(3))
@table(20)
def nr(i: Nat) -> Real:
    return sum(oc(i,m)*oc(i,n)*GG(oa(i,m)+oa(i,n),dd(i,m,n)) for m in range(18) for n in range(18))
def cc(i: Nat, m: Nat) -> Real:
    return oc(i,m)/sqrt(nr(i))
@table(20,18,18)
def pw(i: Nat, m: Nat, n: Nat) -> Real:
    return cc(i,m)*cc(i,n)*GG(oa(i,m)+oa(i,n),dd(i,m,n))
@table(20,18,18)
def pa(i: Nat, m: Nat, n: Nat) -> Real:
    return oa(i,m)*oa(i,n)/(oa(i,m)+oa(i,n))
@table(20,18,18,3)
def px(i: Nat, m: Nat, n: Nat, d: Nat) -> Real:
    return (oa(i,n)*ox(i,m,d)+oa(i,m)*ox(i,n,d))/(oa(i,m)+oa(i,n))
def kin(i: Nat, d: Nat) -> Real:
    return sum(pw(i,m,n)*(2/(oa(i,m)+oa(i,n))-4*(ox(i,m,d)-ox(i,n,d))**2/(oa(i,m)+oa(i,n))**2) for m in range(18) for n in range(18))
def att(i: Nat, k: Nat) -> Real:
    return sum(pw(i,m,n)*UU(pa(i,m,n),sum((px(i,m,n,d)-X(k,d))**2 for d in range(3))) for m in range(18) for n in range(18))
def rep(i: Nat, j: Nat) -> Real:
    return sum(pw(i,m,n)*pw(j,p,q)*UU(pa(i,m,n)+pa(j,p,q),sum((px(i,m,n,d)-px(j,p,q,d))**2 for d in range(3))) for m in range(18) for n in range(18) for p in range(18) for q in range(18))
assert all(0<nr(i) and all(0<oa(i,m) and 0<oc(i,m) for m in range(18)) for i in range(20))
upp = sum(kin(i,d)/2 for i in range(20) for d in range(3))+(sum(sum(rep(i,j) if j<i else 0 for j in range(20))-sum(Z(k)*att(i,k) for k in range(5)) for i in range(20))+nn)
assert -192.91885<=show(low) and show(upp)< -154.81464
assert all(WB(l,s,j//100)<=W(l,s,j) for l in range(5) for s in range(64) for j in range(30000))
```

The certificate's arrays, by value or by size: oa: 20 × 18; oc: 20 × 18; ox: 20 × 18 × 3; rr: 30001; rad = [1.22, 1.2219818987085591, 2.220316399216815, 2.22800962702754, 2.8490779800022064]; sc: 5 × 18; sb: 18; ss: 64; si: 5 × 29000; lo: 5 × 5 × 29000; hi: 5 × 5 × 29000; ex: 5 × 5 × 29000; fb: 5 × 3000; fc: 5 × 3000; ee = -2.883731815921511.

The calls to `show` printed:

```text
[-192.9188473928061335186185 +/- 1.56e-23]
[-154.8146644091617792794563 +/- 4.05e-23]
```

## Proof

Comments that start with `-->` or `/->` are Lean's own output: what is new in the first goal and its hypotheses before the next tactic, apart from very long entries. In them, … is a subterm that hasn't changed since that goal or hypothesis was last shown.

```lean
noncomputable section
open MeasureTheory Real Filter Topology
def G (a:ℝ) (x y:Space) : ℝ := exp (-‖x-y‖^2/a)/(√π*√a)^3
def U (a:ℝ) (x y:Space) : ℝ := ∫ t in Set.Ioi 0, π*G (a+t) x y
lemma Gs (a x y) : G a x y=G a y x := by simp [G,norm_sub_rev]
lemma Us (a x y) : U a x y=U a y x := by simp only [U,Gs _ x y]
lemma Gp {a} (h:0<a) (x y) : 0<G a x y := by unfold G; /-> ⊢ 0 < rexp (-‖x - y‖ ^ 2 / a) / (√π * √a) ^ 3 -/ positivity
lemma nsq (x:Space) : ‖x‖^2=∑ k,x k^2 := by simp [EuclideanSpace.norm_sq_eq]
def HI {α} [MeasureSpace α] (f:α→ℝ) (v:ℝ) := Integrable f ∧ ∫ x,f x=v
section
variable {α ι:Type} [MeasureSpace α] {f g:α→ℝ} {u v:ℝ}
lemma HI.nz (h:∫ x,f x=v) (p:0<v) : HI f v := ⟨.of_integral_ne_zero (h ▸ p.ne'),h⟩
lemma HI.c (h:HI f u) (e:∀ x,g x=f x) (w:v=u) : HI g v := by rwa [funext e,w]
lemma HI.mul (h:HI f u) (c:ℝ) : HI (fun x=>c*f x) (c*u) := ⟨h.1.const_mul c,by rw [integral_const_mul,h.2]⟩
lemma HI.add (h:HI f u) (k:HI g v) : HI (fun x=>f x+g x) (u+v) := ⟨h.1.add k.1,by rw [integral_add h.1 k.1,h.2,k.2]⟩
lemma HI.sub (h:HI f u) (k:HI g v) : HI (fun x=>f x-g x) (u-v) := ⟨h.1.sub k.1,by rw [integral_sub h.1 k.1,h.2,k.2]⟩
lemma HI.sum (s:Finset ι) {f:ι→α→ℝ} {v:ι→ℝ} (h:∀ i∈s,HI (f i) (v i)) : HI (fun x=>∑ i∈s,f i x) (∑ i∈s,v i) := …  -- left out, as it's much like another proof
lemma HI.s [Fintype ι] {f:ι→α→ℝ} {v:ι→ℝ} (h:∀ i,HI (f i) (v i)) : HI (fun x=>∑ i,f i x) (∑ i,v i) := HI.sum _ fun i _=>h i
end
macro "sc1" i:ident : tactic => `(tactic| refine Finset.sum_congr rfl fun $i _ => ?_)
lemma G1 {a} (h:0<a) (y) : HI (fun x=>G a x y) 1 := by
 refine HI.nz ?_ one_pos
 --> ⊢ ∫ (x : Space), G a x y = 1
 unfold G
 --> ⊢ ∫ (x : Space), rexp (-‖x - y‖ ^ 2 / a) / (√π * √a) ^ 3 = 1
 rw [integral_div,integral_sub_right_eq_self (fun x:Space=>exp (-‖x‖^2/a))]
 --> ⊢ (∫ (x : Space), rexp (-‖x‖ ^ 2 / a) ∂volume) / (√π * √a) ^ 3 = 1
 simp_rw [show ∀ x:Space,-‖x‖^2/a= -a⁻¹*‖x‖^2 from fun x=>by ring]
 --> ⊢ (∫ (x : Space), rexp (-a⁻¹ * ‖x‖ ^ 2) ∂volume) / (√π * √a) ^ 3 = 1
 rw [GaussianFourier.integral_rexp_neg_mul_sq_norm (inv_pos.2 h),div_eq_one_iff_eq (by positivity),←sqrt_mul pi_pos.le,sqrt_eq_rpow,←rpow_natCast,←rpow_mul (by positivity)]
 --> ⊢ (π / a⁻¹) ^ (↑(Module.finrank ℝ Space) / 2) = (π * a) ^ (1 / 2 * ↑3)
 norm_num
def mid (a b:ℝ) (A B:Space) : Space := (a+b)⁻¹ • (b•A+a•B)
lemma mida (a b A B k) : mid a b A B k=(b*A k+a*B k)/(a+b) := by simp [mid];ring
lemma Gm {a b} (h:0<a) (k:0<b) (A B x) : G a x A*G b x B=G (a+b) A B*G (a*b/(a+b)) x (mid a b A B) := by
 simp only [G,div_mul_div_comm,←exp_add]
 --> ⊢ rexp (-‖x - A‖ ^ 2 / a + -‖x - B‖ ^ 2 / b) / ((√π * √a) ^ 3 * (√π * √b) ^ 3) = rexp (-‖A - B‖ ^ 2 / (a + b) + -‖x - mid a b A B‖ ^ 2 / (a * b / (a + b))) / ((√π * √(a + b)) ^ 3 * (√π * √(a * b / (a + b))) ^ 3)
 congr 1
 --> ⊢ rexp (-‖x - A‖ ^ 2 / a + -‖x - B‖ ^ 2 / b) = rexp (-‖A - B‖ ^ 2 / (a + b) + -‖x - mid a b A B‖ ^ 2 / (a * b / (a + b)))
 · congr 1; simp only [nsq,Fin.sum_univ_three,PiLp.sub_apply,mida];field_simp;ring
 --> ⊢ (√π * √a) ^ 3 * (√π * √b) ^ 3 = (√π * √(a + b)) ^ 3 * (√π * √(a * b / (a + b))) ^ 3
 · rw [sqrt_div (by positivity),sqrt_mul h.le];/-> ⊢ (√π * √a) ^ 3 * (√π * √b) ^ 3 = (√π * √(a + b)) ^ 3 * (√π * (√a * √b / √(a + b))) ^ 3 -/ field_simp
lemma G2 {a b} (h:0<a) (k:0<b) (A B) : HI (fun x=>G a x A*G b x B) (G (a+b) A B) :=
 ((G1 (by positivity) _).mul _).c (Gm h k A B) (by simp)
lemma Uw {a} (h:0≤a) (x y) : U a x y=2/√π*∫ w in {w:ℝ|0<w ∧ a*w^2<1},exp (-‖x-y‖^2*w^2) := by
 have m:MeasurableSet {w:ℝ|0<w ∧ a*w^2<1} := by measurability
 have e:(fun w:ℝ=>(w^2)⁻¹-a) '' {w:ℝ|0<w ∧ a*w^2<1}=Set.Ioi 0 := by
  ext t;constructor
  --> t : ℝ  ⊢ t ∈ (fun w => (w ^ 2)⁻¹ - a) '' {w | 0 < w ∧ a * w ^ 2 < 1} → t ∈ Set.Ioi 0
  · rintro ⟨w,⟨p,q⟩,rfl⟩
    --> w : ℝ;  p : 0 < w;  q : a * w ^ 2 < 1  ⊢ (fun w => (w ^ 2)⁻¹ - a) w ∈ Set.Ioi 0
    simp only [Set.mem_Ioi,sub_pos];/-> ⊢ a < (w ^ 2)⁻¹ -/ rwa [←one_div,lt_div_iff₀ (by positivity)]
  --> t : ℝ  ⊢ t ∈ Set.Ioi 0 → t ∈ (fun w => (w ^ 2)⁻¹ - a) '' {w | 0 < w ∧ a * w ^ 2 < 1}
  · intro (p:0<t)
    --> p : 0 < t
    have q:0<a+t := by positivity
    refine ⟨(√(a+t))⁻¹,⟨by positivity,?_⟩,by simp [sq_sqrt q.le]⟩
    --> ⊢ a * (√(a + t))⁻¹ ^ 2 < 1
    rw [inv_pow,sq_sqrt q.le,mul_inv_lt_iff₀ q];/-> ⊢ a < 1 * (a + t) -/ linarith
 rw [U,←e,integral_image_eq_integral_abs_deriv_smul m (f':=fun w=> -(2/w^3)),←integral_const_mul]
 --> ⊢ ∫ (x_1 : ℝ) in {w | 0 < w ∧ a * w ^ 2 < 1}, |(-(2 / x_1 ^ 3))| • (π * G (a + ((x_1 ^ 2)⁻¹ - a)) x y) = ∫ (a : ℝ) in {w | 0 < w ∧ a * w ^ 2 < 1}, 2 / √π * rexp (-‖x - y‖ ^ 2 * a ^ 2)
 · refine setIntegral_congr_fun m fun w ⟨p,_⟩=>?_
   --> w : ℝ;  x✝ : w ∈ {w | 0 < w ∧ a * w ^ 2 < 1};  p : 0 < w;  right✝ : a * w ^ 2 < 1
   --> ⊢ |(-(2 / w ^ 3))| • (π * G (a + ((w ^ 2)⁻¹ - a)) x y) = 2 / √π * rexp (-‖x - y‖ ^ 2 * w ^ 2)
   simp only [G,add_sub_cancel,sqrt_inv,sqrt_sq p.le,div_inv_eq_mul,abs_neg,smul_eq_mul]
   --> ⊢ |2 / w ^ 3| * (π * (rexp (-‖x - y‖ ^ 2 * w ^ 2) / (√π * w⁻¹) ^ 3)) = 2 / √π * rexp (-‖x - y‖ ^ 2 * w ^ 2)
   rw [abs_of_pos (by positivity)];field_simp;/-> ⊢ π = √π ^ 2 -/ rw [sq_sqrt pi_pos.le]
 --> ⊢ ∀ x ∈ {w | 0 < w ∧ a * w ^ 2 < 1}, HasDerivWithinAt (fun w => (w ^ 2)⁻¹ - a) (-(2 / x ^ 3)) {w | 0 < w ∧ a * w ^ 2 < 1} x
 · rintro w ⟨p,_⟩
   --> w : ℝ;  p : 0 < w;  right✝ : a * w ^ 2 < 1
   --> ⊢ HasDerivWithinAt (fun w => (w ^ 2)⁻¹ - a) (-(2 / w ^ 3)) {w | 0 < w ∧ a * w ^ 2 < 1} w
   exact ((((hasDerivAt_pow 2 w).inv (by positivity)).sub_const a).congr_deriv (by norm_num;field_simp)).hasDerivWithinAt
 --> ⊢ Set.InjOn (fun w => (w ^ 2)⁻¹ - a) {w | 0 < w ∧ a * w ^ 2 < 1}
 · intro w p z q e
   --> w : ℝ;  p : w ∈ {w | 0 < w ∧ a * w ^ 2 < 1};  z : ℝ;  q : z ∈ {w | 0 < w ∧ a * w ^ 2 < 1}
   --> e : (fun w => (w ^ 2)⁻¹ - a) w = (fun w => (w ^ 2)⁻¹ - a) z  ⊢ w = z
   exact (sq_eq_sq₀ p.1.le q.1.le).1 (by simpa using e)
lemma U0 (x y) : U 0 x y=1/‖x-y‖ := by
 rw [Uw le_rfl,show {w:ℝ|0<w ∧ 0*w^2<1}=Set.Ioi 0 by ext;simp,integral_gaussian_Ioi,sqrt_div pi_pos.le,sqrt_sq (norm_nonneg _)];/-> ⊢ 2 / √π * (√π / ‖x - y‖ / 2) = 1 / ‖x - y‖ -/ field_simp
lemma Ub {a} (h:0<a) (x y) : U a x y=Numerics.UU a (‖x-y‖^2) := by
 have p:=sqrt_pos.2 h
 --> p : 0 < √a
 have e:{w:ℝ|0<w ∧ a*w^2<1}=Set.Ioo 0 (1/√a) := by
  ext w;refine and_congr_right fun q=>?_
  --> w : ℝ;  q : 0 < w  ⊢ a * w ^ 2 < 1 ↔ w < 1 / √a
  rw [lt_div_iff₀ p,←sq_lt_one_iff₀ (a:=w*√a) (by positivity),mul_pow,sq_sqrt h.le,mul_comm]
 rw [Uw h.le,e,←integral_Ioc_eq_integral_Ioo,←intervalIntegral.integral_of_le (by positivity)]
 --> ⊢ 2 / √π * ∫ (x_1 : ℝ) in 0..1 / √a, rexp (-‖x - y‖ ^ 2 * x_1 ^ 2) = Numerics.UU a (‖x - y‖ ^ 2)
 have := intervalIntegral.inv_mul_integral_comp_div (a:=0) (b:=1) (c:=√a) (f:=fun w=>exp (-‖x-y‖^2*w^2))
 --> this : (√a)⁻¹ * ∫ (x_1 : ℝ) in 0..1, rexp (-‖x - y‖ ^ 2 * (x_1 / √a) ^ 2) = ∫ (x_1 : ℝ) in 0 / √a..1 / √a, rexp (-‖x - y‖ ^ 2 * x_1 ^ 2)
 rw [zero_div] at this
 --> this : … = ∫ (x_1 : ℝ) in 0..1 / √a, rexp (-‖x - y‖ ^ 2 * x_1 ^ 2)
 rw [←this,←mul_assoc,Numerics.UU,Numerics.boys]
 congr 2;ext t;simp [div_pow,sq_sqrt h.le];/-> t : ℝ  ⊢ ‖x - y‖ ^ 2 * (t ^ 2 / a) = ‖x - y‖ ^ 2 / a * t ^ 2 -/ ring
lemma UUp {a} (h:0<a) (u) : 0<Numerics.UU a u := by
 refine mul_pos (by positivity) (intervalIntegral.intervalIntegral_pos_of_pos (Continuous.intervalIntegrable (by fun_prop) _ _) (fun x=>by simp [exp_pos]) one_pos)
lemma UUm {a u v} (h:0<a) (k:u≤v) : Numerics.UU a v≤Numerics.UU a u := by
 refine mul_le_mul_of_nonneg_left (intervalIntegral.integral_mono zero_le_one (Continuous.intervalIntegrable (by fun_prop) _ _) (Continuous.intervalIntegrable (by fun_prop) _ _) fun x=>?_) (by positivity)
 simp only [mul_zero,pow_zero,one_mul];gcongr
lemma Up {a} (h:0<a) (x y) : 0<U a x y := Ub h x y ▸ UUp h _
lemma Ui {a} (h:0<a) (x y) : Integrable (fun t=>π*G (a+t) x y) (volume.restrict (Set.Ioi 0)) := .of_integral_ne_zero (Up h x y).ne'
lemma Ule {a} (h:0<a) {x y} (n:x≠y) : U a x y≤1/‖x-y‖ := by
 rw [←U0,Uw h.le,Uw le_rfl]
 --> ⊢ 2 / √π * ∫ (w : ℝ) in {w | 0 < w ∧ a * w ^ 2 < 1}, rexp (-‖x - y‖ ^ 2 * w ^ 2) ≤ 2 / √π * ∫ (w : ℝ) in {w | 0 < w ∧ 0 * w ^ 2 < 1}, rexp (-‖x - y‖ ^ 2 * w ^ 2)
 refine mul_le_mul_of_nonneg_left (setIntegral_mono_set (integrable_exp_neg_mul_sq (pow_pos (norm_sub_pos_iff.2 n) 2)).integrableOn (.of_forall fun _=>(exp_pos _).le) (.of_forall fun w p=>⟨p.1,by simp⟩)) (by positivity)
lemma GU {a b} (h:0<a) (k:0≤b) (A B) : HI (fun x=>G a x A*U b x B) (U (a+b) A B) := by
 refine HI.nz ?_ (Up (by positivity) _ _)
 --> ⊢ ∫ (x : Space), G a x A * U b x B = U (a + b) A B
 have e:∀ᵐ t ∂volume.restrict (Set.Ioi (0:ℝ)),0<b+t ∧ HI (fun x=>G a x A*(π*G (b+t) x B)) (π*G (a+b+t) A B) := by
  filter_upwards [ae_restrict_mem measurableSet_Ioi] with t (p:0<t)
  --> t : ℝ;  p : 0 < t
  have q:0<b+t := by positivity
  exact ⟨q,((G2 h q A B).mul π).c (fun x=>by ring) (by rw [add_assoc])⟩
 simp only [U,←integral_const_mul]
 --> ⊢ ∫ (x : Space), ∫ (a_1 : ℝ) in Set.Ioi 0, G a x A * (π * G (b + a_1) x B) = ∫ (t : ℝ) in Set.Ioi 0, π * G (a + b + t) A B
 rw [←integral_integral_swap]
 --> ⊢ ∫ (x : ℝ) in Set.Ioi 0, ∫ (y : Space), G a y A * (π * G (b + x) y B) = …
 · exact integral_congr_ae (e.mono fun t p=>p.2.2)
 --> ⊢ Integrable (Function.uncurry fun a_1 x => G a x A * (π * G (b + a_1) x B)) ((volume.restrict (Set.Ioi 0)).prod volume)
 refine (integrable_prod_iff (Measurable.aestronglyMeasurable (by unfold G Function.uncurry;fun_prop))).2 ⟨e.mono fun t p=>p.2.1,(Ui (a:=a+b) (by positivity) A B).congr (e.mono fun t p=>?_)⟩
 --> t : ℝ;  p : 0 < b + t ∧ HI (fun x => G a x A * (π * G (b + t) x B)) (π * G (a + b + t) A B)
 --> ⊢ (fun t => π * G (a + b + t) A B) t = (fun x => ∫ (y : Space), ‖Function.uncurry (fun a_1 x => G a x A * (π * G (b + a_1) x B)) (x, y)‖) t
 refine p.2.2.symm.trans (integral_congr_ae (.of_forall fun x=>?_))
 --> x : Space  ⊢ (fun x => G a x A * (π * G (b + t) x B)) x = (fun y => ‖Function.uncurry … (t, y)‖) x
 exact (norm_of_nonneg (mul_pos (Gp h _ _) (mul_pos pi_pos (Gp p.1 _ _))).le).symm
lemma Upsd {ι:Type} [Fintype ι] (q a:ι→ℝ) (A:ι→Space) (h:∀ i,0<a i) : 0≤∑ i,∑ j,q i*q j*U (a i+a j) (A i) (A j) := by
 rw [←Fintype.sum_prod_type']
 --> ⊢ 0 ≤ ∑ x, q x.1 * q x.2 * U (a x.1 + a x.2) (A x.1) (A x.2)
 simp only [U,←integral_const_mul]
 --> ⊢ 0 ≤ ∑ x, ∫ (a_1 : ℝ) in Set.Ioi 0, q x.1 * q x.2 * (π * G (a x.1 + a x.2 + a_1) (A x.1) (A x.2))
 rw [←integral_finset_sum _ fun (p:ι×ι) _=>(Ui (add_pos (h _) (h _)) _ _).const_mul _]
 --> ⊢ 0 ≤ ∫ (a_1 : ℝ) in Set.Ioi 0, ∑ i, q i.1 * q i.2 * (π * G (a i.1 + a i.2 + a_1) (A i.1) (A i.2))
 refine setIntegral_nonneg measurableSet_Ioi fun t (p:0<t)=>?_
 --> t : ℝ;  p : 0 < t  ⊢ 0 ≤ ∑ i, q i.1 * q i.2 * (π * G (a i.1 + a i.2 + t) (A i.1) (A i.2))
 have k i:0<a i+t/2 := by linarith [h i]
 have H:=HI.s fun i=>HI.s fun j=>(G2 (k i) (k j) (A i) (A j)).mul π |>.mul (q i*q j)
 --> H : HI (fun x => ∑ i, ∑ i_1, q i * q i_1 * (π * (G (a i + t / 2) x (A i) * G (a i_1 + t / 2) x (A i_1)))) (∑ i, ∑ i_1, q i * q i_1 * (π * G (a i + t / 2 + (a i_1 + t / 2)) (A i) (A i_1)))
 simp only [show ∀ i j,a i+t/2+(a j+t/2)=a i+a j+t from fun _ _=>by ring] at H
 --> H : HI … (∑ x, ∑ x_1, q x * q x_1 * (π * G (a x + a x_1 + t) (A x) (A x_1)))
 rw [Fintype.sum_prod_type,←H.2]
 --> ⊢ 0 ≤ ∫ (x : Space), (fun x => ∑ i, ∑ i_1, q i * q i_1 * (π * (G (a i + t / 2) x (A i) * G (a i_1 + t / 2) x (A i_1)))) x
 refine integral_nonneg fun x=>(mul_nonneg pi_pos.le (mul_self_nonneg (∑ i,q i*G (a i+t/2) x (A i)))).trans_eq ?_
 --> x : Space  ⊢ π * ((∑ i, q i * G (a i + t / 2) x (A i)) * ∑ i, q i * G (a i + t / 2) x (A i)) = …
 rw [Finset.sum_mul_sum];simp only [Finset.mul_sum];sc1 i;sc1 j;/-> i : ι;  x✝¹ : i ∈ Finset.univ;  j : ι;  x✝ : j ∈ Finset.univ  ⊢ π * (q i * G (a i + t / 2) x (A i) * (q j * G (a j + t / 2) x (A j))) = q i * q j * (π * (G (a i + t / 2) x (A i) * G (a j + t / 2) x (A j))) -/ ring
lemma tri (f:Fin 20→Fin 20→ℝ) (h:∀ i j,f i j=f j i) : ∑ i,∑ j∈Finset.Iio i,f i j=((∑ i,∑ j,f i j)-∑ i,f i i)/2 := by
 have e:∑ i,∑ j,f i j=∑ i,∑ j,((if j < i then f i j else 0)+(if i<j then f j i else 0)+(if i=j then f i j else 0)) := by
  sc1 i;sc1 j;have:=h i j;/-> i : Fin 20;  x✝¹ : i ∈ Finset.univ;  j : Fin 20;  x✝ : j ∈ Finset.univ;  this : f i j = f j i  ⊢ f i j = ((if j < i then f i j else 0) + if i < j then f j i else 0) + if i = j then f i j else 0 -/ split_ifs <;> first | omega | linarith
 simp only [Finset.sum_add_distrib,Finset.sum_ite_eq,Finset.mem_univ,if_true] at e
 --> e : ∑ i, ∑ j, f i j = ((∑ x, ∑ x_1, if x_1 < x then f x x_1 else 0) + ∑ x, ∑ x_1, if x < x_1 then f x_1 x else 0) + ∑ x, f x x
 rw [Finset.sum_comm (f:=fun i j=>if i<j then f j i else 0)] at e
 --> e : ∑ i, ∑ j, f i j = (… + ∑ y, ∑ x, if x < y then f y x else 0) + ∑ x, f x x
 simp only [←Finset.sum_filter,Finset.filter_gt_eq_Iio] at e
 --> e : ∑ i, ∑ j, f i j = ∑ x, ∑ x_1 < x, f x x_1 + ∑ x, ∑ x_1 < x, f x x_1 + ∑ x, f x x
 linarith
lemma ons {ι:Type} [Fintype ι] (q b:ι→ℝ) (A:ι→Space) (h:∀ i,0<b i) (a:Fin 20→ℝ) (k:∀ i,0<a i) (x:Fin 20→Space) (n:∀ i j,i≠j→x i≠x j) :
 (∑ i,((∑ m,q m*U (a i+b m) (x i) (A m))-U (a i+a i) (x i) (x i)/2))-(∑ i,∑ j,q i*q j*U (b i+b j) (A i) (A j))/2≤∑ i,∑ j∈Finset.Iio i,1/‖x i-x j‖ := by
 have p:=Upsd (Sum.elim (fun _=> -1) q) (Sum.elim a b) (Sum.elim x A) (Sum.rec k h)
 --> p : 0 ≤ ∑ i, ∑ j, Sum.elim (fun x => -1) q i * Sum.elim (fun x => -1) q j * U (Sum.elim a b i + Sum.elim a b j) (Sum.elim x A i) (Sum.elim x A j)
 have e m i:U (b m+a i) (A m) (x i)=U (a i+b m) (x i) (A m) := by rw [Us,add_comm]
 simp only [Fintype.sum_sum_type,Sum.elim_inl,Sum.elim_inr,Finset.sum_add_distrib,e,neg_mul,mul_neg,one_mul,mul_one,neg_neg,Finset.sum_neg_distrib] at p
 --> p : 0 ≤ -(-∑ x_1, ∑ x_2, U (a x_1 + a x_2) (x x_1) (x x_2) + ∑ x_1, ∑ x_2, q x_1 * U (a x_2 + b x_1) (x x_2) (A x_1)) + (-∑ x_1, ∑ x_2, q x_2 * U (a x_1 + b x_2) (x x_1) (A x_2) + ∑ a₂, ∑ a₂_1, q a₂ * q a₂_1 * U (b a₂ + b a₂_1) (A a₂) (A a₂_1))
 rw [Finset.sum_comm (f:=fun m i=>q m*U (a i+b m) (x i) (A m))] at p
 --> p : 0 ≤ -(… + ∑ y, ∑ x_1, q x_1 * U (a y + b x_1) (x y) (A x_1)) + …
 refine le_trans ?_ (Finset.sum_le_sum fun i _=>Finset.sum_le_sum fun j l=>Ule (add_pos (k i) (k j)) (n i j (Finset.mem_Iio.1 l).ne'))
 --> ⊢ … ≤ ∑ i, ∑ i_1 < i, U (a i + a i_1) (x i) (x i_1)
 rw [tri _ (fun i j=>by rw [Us,add_comm]),Finset.sum_sub_distrib,←Finset.sum_div];/-> ⊢ ∑ x_1, ∑ m, q m * U (a x_1 + b m) (x x_1) (A m) - (∑ i, U (a i + a i) (x i) (x i)) / 2 - … ≤ (∑ i, ∑ j, U (a i + a j) (x i) (x j) - ∑ i, U (a i + a i) (x i) (x i)) / 2 -/ linarith
abbrev Cf := Fin 20→Space
abbrev e3 (k:Fin 3) : Space := EuclideanSpace.single k 1
abbrev ev (i:Fin 20) (k:Fin 3) : Cf := Pi.single i (e3 k)
section
variable {E:Type} [NormedAddCommGroup E] [NormedSpace ℝ E] {f:E→ℝ}
abbrev LD (f:E→ℝ) (d:ℝ) (x v:E) := HasDerivAt (fun t:ℝ=>f (x+t•v)) d 0
lemma ld (h:ContDiff ℝ (⊤:ℕ∞) f) (x v) : LD f (fderiv ℝ f x v) x v := (h.differentiable (by simp) x).hasFDerivAt.hasLineDerivAt v
lemma cd (h:ContDiff ℝ (⊤:ℕ∞) f) (v) : Continuous fun x=>fderiv ℝ f x v := (h.continuous_fderiv (by simp)).clm_apply continuous_const
end
lemma ldc (x:Space) (k) : LD (fun y:Space=>y k) 1 x (e3 k) := by
 simpa [LD] using (hasDerivAt_id' (0:ℝ)).const_add (x k)
lemma ldn (x A:Space) (k) : LD (fun y=>‖y-A‖^2) (2*(x k-A k)) x (e3 k) :=
 ((((hasDerivAt_id' (0:ℝ)).smul_const (e3 k)).const_add x).sub_const A).norm_sq.congr_deriv (by simp [EuclideanSpace.inner_single_right])
lemma ldG (a x A k) : LD (fun y=>G a y A) (-2/a*(x k-A k)*G a x A) x (e3 k) :=
 (((ldn x A k).neg.div_const a).exp.div_const _).congr_deriv (by simp [G];/-> ⊢ rexp (-‖x - A‖ ^ 2 / a) * (-(2 * (x.ofLp k - A.ofLp k)) / a) / (√π * √a) ^ 3 = -2 / a * (x.ofLp k - A.ofLp k) * (rexp (-‖x - A‖ ^ 2 / a) / (√π * √a) ^ 3) -/ ring)
lemma Gi2 {a} (h:0<a) (A:Space) (k) : Integrable fun x:Space=>(x k-A k)^2*G a x A := by
 refine ((G1 (a:=2*a) (by positivity) A).1.const_mul (2*a*(√π*√(2*a))^3/(√π*√a)^3)).mono' (by unfold G;fun_prop) (.of_forall fun x=>?_)
 --> x : Space
 --> ⊢ ‖(x.ofLp k - A.ofLp k) ^ 2 * G a x A‖ ≤ 2 * a * (√π * √(2 * a)) ^ 3 / (√π * √a) ^ 3 * G (2 * a) x A
 have p:(x k-A k)^2≤2*a*exp (‖x-A‖^2/(2*a)) := by
  trans ‖x-A‖^2
  --> ⊢ (x.ofLp k - A.ofLp k) ^ 2 ≤ ‖x - A‖ ^ 2
  · rw [nsq];/-> ⊢ (x.ofLp k - A.ofLp k) ^ 2 ≤ ∑ k, (x - A).ofLp k ^ 2 -/ exact Finset.single_le_sum (f:=fun k=>(x-A) k^2) (fun _ _=>sq_nonneg _) (Finset.mem_univ k)
  --> ⊢ ‖x - A‖ ^ 2 ≤ 2 * a * rexp (‖x - A‖ ^ 2 / (2 * a))
  rw [←div_le_iff₀' (by positivity)];/-> ⊢ ‖x - A‖ ^ 2 / (2 * a) ≤ rexp (‖x - A‖ ^ 2 / (2 * a)) -/ linarith [add_one_le_exp (‖x-A‖^2/(2*a))]
 have g:=Gp h x A
 --> g : 0 < G a x A
 rw [norm_of_nonneg (by positivity)]
 --> ⊢ (x.ofLp k - A.ofLp k) ^ 2 * G a x A ≤ 2 * a * (√π * √(2 * a)) ^ 3 / (√π * √a) ^ 3 * G (2 * a) x A
 refine (mul_le_mul_of_nonneg_right p g.le).trans_eq ?_
 --> ⊢ 2 * a * rexp (‖x - A‖ ^ 2 / (2 * a)) * G a x A = 2 * a * (√π * √(2 * a)) ^ 3 / (√π * √a) ^ 3 * G (2 * a) x A
 unfold G
 --> ⊢ … * (rexp (-‖x - A‖ ^ 2 / a) / (√π * √a) ^ 3) = … * (rexp (-‖x - A‖ ^ 2 / (2 * a)) / (√π * √(2 * a)) ^ 3)
 rw [show -‖x-A‖^2/(2*a)=‖x-A‖^2/(2*a)+ -‖x-A‖^2/a by ring,exp_add];/-> ⊢ … = … * (rexp (‖x - A‖ ^ 2 / (2 * a)) * rexp (-‖x - A‖ ^ 2 / a) / (√π * √(2 * a)) ^ 3) -/ field_simp
lemma Gmom {a} (h:0<a) (A:Space) (k) (u v:ℝ) : HI (fun x:Space=>(x k-u)*(x k-v)*G a x A) (a/2+(A k-u)*(A k-v)) := by
 have g:=G1 h A
 --> g : HI (fun x => G a x A) 1
 have i2:=Gi2 h A k
 --> i2 : Integrable (fun x => (x.ofLp k - A.ofLp k) ^ 2 * G a x A) volume
 have i1:Integrable fun x:Space=>(x k-A k)*G a x A := by
  refine (i2.add g.1).mono' (by unfold G;fun_prop) (.of_forall fun x=>?_)
  --> x : Space
  --> ⊢ ‖(x.ofLp k - A.ofLp k) * G a x A‖ ≤ ((fun x => (x.ofLp k - A.ofLp k) ^ 2 * G a x A) + fun x => G a x A) x
  have p:=Gp h x A
  --> p : 0 < G a x A
  have:|x k-A k|≤(x k-A k)^2+1 := by nlinarith [sq_abs (x k-A k)]
  simp [abs_of_pos p];/-> ⊢ |x.ofLp k - A.ofLp k| * G a x A ≤ (x.ofLp k - A.ofLp k) ^ 2 * G a x A + G a x A -/ nlinarith
 let c:=A k-u-v
 have i3:Integrable fun x:Space=>(x k+c)*(-2/a*(x k-A k)*G a x A) := ((i2.add (i1.const_mul (A k+c))).const_mul (-2/a)).congr (.of_forall fun x=>by simp only [Pi.add_apply];/-> x : Space  ⊢ -2 / a * ((x.ofLp k - A.ofLp k) ^ 2 * G a x A + (A.ofLp k + c) * ((x.ofLp k - A.ofLp k) * G a x A)) = (x.ofLp k + c) * (-2 / a * (x.ofLp k - A.ofLp k) * G a x A) -/ ring)
 have e:=integral_bilinear_hasLineDerivAt_right_eq_neg_left_of_integrable (μ:=volume) (B:=ContinuousLinearMap.mul ℝ ℝ) (f:=fun x:Space=>x k+c) (f':=fun _=>1) (g:=fun x=>G a x A) (g':=fun x=> -2/a*(x k-A k)*G a x A) (v:=e3 k) (by simpa using g.1) i3 ((i1.add (g.1.const_mul (A k+c))).congr (.of_forall fun x=>by simp;ring)) (fun x _=>(ldc x k).add_const c) (fun x _=>ldG a x A k)
 --> e : ∫ (x : Space), ((ContinuousLinearMap.mul ℝ ℝ) (x.ofLp k + c)) (-2 / a * (x.ofLp k - A.ofLp k) * G a x A) = -∫ (x : Space), ((ContinuousLinearMap.mul ℝ ℝ) 1) (G a x A)
 simp only [ContinuousLinearMap.mul_apply',one_mul,g.2] at e
 --> e : ∫ (x : Space), (x.ofLp k + c) * (-2 / a * (x.ofLp k - A.ofLp k) * G a x A) = -1
 exact ((HI.mul ⟨i3,e⟩ (-a/2)).add (g.mul ((A k-u)*(A k-v)))).c (fun x=>by simp only [c];field_simp;ring) (by ring)
lemma Gk {a b} (h:0<a) (p:0<b) (A B:Space) (k) : HI (fun x:Space=>(-2/a*(x k-A k)*G a x A)*(-2/b*(x k-B k)*G b x B)) (G (a+b) A B*(2/(a+b)-4*(A k-B k)^2/(a+b)^2)) :=
 ((Gmom (a:=a*b/(a+b)) (by positivity) (mid a b A B) k (A k) (B k)).mul (4/a/b*G (a+b) A B)).c (fun x=>by linear_combination 4/a/b*(x k-A k)*(x k-B k)*Gm h p A B x) (by rw [mida];field_simp;/-> ⊢ a * b * G (a + b) A B * 2 * ((a + b) * 2 - 4 * (A.ofLp k - B.ofLp k) ^ 2) = G (a + b) A B * 4 * (a * b * (a + b) + 2 * (b * A.ofLp k + a * B.ofLp k - (a + b) * A.ofLp k) * (b * A.ofLp k + a * B.ofLp k - (a + b) * B.ofLp k)) -/ ring)
lemma marg1 (r:Fin 20→Space→ℝ) (h:∀ i,HI (r i) 1) (i) {f:Space→ℝ} {v} (k:HI (fun x=>r i x*f x) v) : HI (fun x:Cf=>f (x i)*∏ l,r l (x l)) v := by
 have e l:HI (fun x=>r l x*(if l=i then f x else 1)) (if l=i then v else 1) := by
  by_cases p:l=i <;> simp [p,k,h]
 refine HI.c (f:=fun x:Cf=>∏ l,r l (x l)*(if l=i then f (x l) else 1)) ⟨Integrable.fintype_prod fun l=>(e l).1,integral_fintype_prod_eq_prod (fun l x=>r l x*(if l=i then f x else 1))⟩ (fun x=>?_) ?_
 --> x : Cf  ⊢ f (x i) * ∏ l, r l (x l) = ∏ l, r l (x l) * if l = i then f (x l) else 1
 · rw [Finset.prod_mul_distrib];/-> ⊢ f (x i) * ∏ l, r l (x l) = (∏ x_1, r x_1 (x x_1)) * ∏ x_1, if x_1 = i then f (x x_1) else 1 -/ simp [mul_comm]
 --> ⊢ v = ∏ i_1, ∫ (x : Space), r i_1 x * if i_1 = i then f x else 1
 · simp only [fun l=>(e l).2];/-> ⊢ v = ∏ x, if x = i then v else 1 -/ simp
lemma marg2 (r:Fin 20→Space→ℝ) (h:∀ i,HI (r i) 1) (p:∀ i x,0≤r i x) {i j} (n:i≠j) {f:Space→ℝ} {v} (a:∀ x,HI (fun y=>r j y*(1/‖x-y‖)) (f x)) (b:HI (fun x=>r i x*f x) v) : HI (fun x:Cf=>1/‖x i-x j‖*∏ l,r l (x l)) v := by
 obtain ⟨j,rfl⟩:=Fin.exists_succAbove_eq n.symm
 --> j : Fin 19;  n : i ≠ i.succAbove j
 --> a : ∀ (x : Space), HI (fun y => r (i.succAbove j) y * (1 / ‖x - y‖)) (f x)
 --> ⊢ HI (fun x => 1 / ‖x i - x (i.succAbove j)‖ * ∏ l, r l (x l)) v
 let F (z:Space×(Fin 19→Space)):ℝ := r i z.1*∏ l,r (i.succAbove l) (z.2 l)*(if l=j then 1/‖z.1-z.2 l‖ else 1)
 have Fe z:F z=(r i z.1*∏ l,r (i.succAbove l) (z.2 l))*(1/‖z.1-z.2 j‖) := by simp only [F,Finset.prod_mul_distrib];/-> ⊢ r i z.1 * ((∏ x, r (i.succAbove x) (z.2 x)) * ∏ x, if x = j then 1 / ‖z.1 - z.2 x‖ else 1) = (r i z.1 * ∏ x, r (i.succAbove x) (z.2 x)) * (1 / ‖z.1 - z.2 j‖) -/ simp [mul_assoc]
 have H x:HI (fun y=>F (x,y)) (r i x*f x) := by
  let g l y:=r (i.succAbove l) y*(if l=j then 1/‖x-y‖ else 1)
  have e l:HI (g l) (if l=j then f x else 1) := by
   by_cases p:l=j <;> simp only [g,p,if_true,if_false,mul_one,a,h]
  refine HI.mul (f:=fun y:Fin 19→Space=>∏ l,g l (y l)) ⟨Integrable.fintype_prod fun l=>(e l).1,(integral_fintype_prod_eq_prod g).trans ?_⟩ (r i x)
  --> ⊢ ∏ i, ∫ (x : Space), g i x = f x
  simp [fun l=>(e l).2]
 have I:Integrable F (volume.prod volume) := by
  refine (integrable_prod_iff ?_).2 ⟨.of_forall fun x=>(H x).1,b.1.congr (.of_forall fun x=>(H x).2.symm.trans (integral_congr_ae (.of_forall fun y=>(norm_of_nonneg ?_).symm)))⟩
  --> ⊢ AEStronglyMeasurable F (volume.prod volume)
  · rw [funext Fe]
    --> ⊢ AEStronglyMeasurable (fun x => (r i x.1 * ∏ l, r (i.succAbove l) (x.2 l)) * (1 / ‖x.1 - x.2 j‖)) (volume.prod volume)
    exact ((h i).1.mul_prod (Integrable.fintype_prod fun l=>(h (i.succAbove l)).1)).1.mul (Measurable.aestronglyMeasurable (by fun_prop))
  --> x : Space;  y : Fin 19 → Space  ⊢ 0 ≤ (fun y => F (x, y)) y
  · simp only [Fe];/-> ⊢ 0 ≤ (r i x * ∏ x, r (i.succAbove x) (y x)) * (1 / ‖x - y j‖) -/ exact mul_nonneg (mul_nonneg (p _ _) (Finset.prod_nonneg fun _ _=>p _ _)) (by positivity)
 have m:=volume_preserving_piFinSuccAbove (fun _:Fin 20=>Space) i
 --> m : MeasurePreserving (⇑(MeasurableEquiv.piFinSuccAbove (fun x => Space) i)) volume volume
 refine HI.c ⟨m.integrable_comp_of_integrable I,m.integral_comp' F⟩ (fun x=>?_) ?_
 --> x : Cf
 --> ⊢ 1 / ‖x i - x (i.succAbove j)‖ * ∏ l, r l (x l) = (F ∘ ⇑(MeasurableEquiv.piFinSuccAbove (fun x => Space) i)) x
 · rw [Function.comp,Fe,Fin.prod_univ_succAbove _ i,mul_comm];/-> ⊢ (r i (x i) * ∏ i_1, r (i.succAbove i_1) (x (i.succAbove i_1))) * (1 / ‖x i - x (i.succAbove j)‖) = (r i (… x).1 * ∏ l, r (i.succAbove l) (((MeasurableEquiv.piFinSuccAbove (fun x => Space) i) x).2 l)) * (1 / ‖((MeasurableEquiv.piFinSuccAbove (fun x => Space) i) x).1 - ((MeasurableEquiv.piFinSuccAbove (fun x => Space) i) x).2 j‖) -/ rfl
 --> ⊢ v = ∫ (y : Space × (Fin 19 → Space)), F y ∂volume
 · refine ((integral_prod F I).trans ?_).symm
   --> ⊢ ∫ (x : Space) (y : Fin 19 → Space), F (x, y) = v
   simp only [fun x=>(H x).2,b.2]
open Numerics
def R (k:Fin 5) : Space := WithLp.toLp 2 fun d=>X k d
lemma De (k l:Fin 5) : D k l=‖R k-R l‖ := by
 unfold D;split_ifs with h
 --> h : ↑k = ↑l  ⊢ 0 = ‖R k - R l‖
 · simp [Fin.ext h]
 --> h : ¬↑k = ↑l  ⊢ √(∑ d ∈ Finset.range 3, (X (↑k) d - X (↑l) d) ^ 2) = ‖R k - R l‖
 · simp [EuclideanSpace.norm_eq,Finset.sum_range,R]
abbrev V := particles.potential
lemma Ve (x) : V x=(∑ i,((∑ j∈Finset.Iio i,1/‖x i-x j‖)-∑ k:Fin 5,Z k/‖x i-R k‖))+nn := by
 have n:nuclei=[(7,R 0),(5,R 1),(3,R 2),(3,R 3),(3,R 4)] := by
  simp only [nuclei,List.cons.injEq,Prod.mk.injEq,true_and,and_true]
  --> ⊢ !₂[-1.125, 1e-3, 0] = R 0 ∧ !₂[1.317, -19e-3, 0] = R 1 ∧ !₂[-2.577, -3.118, 0] = R 2 ∧ !₂[-2.379, 3.213, 0] = R 3 ∧ !₂[5.388, -65e-3, 0] = R 4
  refine ⟨?_,?_,?_,?_,?_⟩ <;> ext d <;> fin_cases d <;> simp [R,X]
 have c:(![-1,-1,-1,-1,-1,-1,-1,-1,-1,-1,-1,-1,-1,-1,-1,-1,-1,-1,-1,-1]:Fin 20→ℝ)=fun _=> -1 := by ext i;/-> i : Fin (Nat.succ 19)  ⊢ ![-1, -1, -1, -1, -1, -1, -1, -1, -1, -1, -1, -1, -1, -1, -1, -1, -1, -1, -1, -1] i = -1 -/ fin_cases i <;> rfl
 --> c : ![-1, -1, -1, -1, -1, -1, -1, -1, -1, -1, -1, -1, -1, -1, -1, -1, -1, -1, -1, -1] = fun x => -1
 simp only [V,particles,moving,c,n]
 --> ⊢ ∑ x_1, (∑ x_2 < x_1, -1 * -1 / ‖x x_1 - x x_2‖ + (List.map (fun n => -1 * n.1 / ‖x x_1 - n.2‖) [(7, R 0), (5, R 1), (3, R 2), (3, R 3), (3, R 4)]).sum) + nuclearRepulsion [(7, R 0), (5, R 1), (3, R 2), (3, R 3), (3, R 4)] = …
 refine congrArg₂ _ ?_ ?_
 --> ⊢ ∑ x_1, (∑ x_2 < x_1, -1 * -1 / ‖x x_1 - x x_2‖ + (List.map (fun n => -1 * n.1 / ‖x x_1 - n.2‖) [(7, R 0), (5, R 1), (3, R 2), (3, R 3), (3, R 4)]).sum) = ∑ i, (∑ j < i, 1 / ‖x i - x j‖ - ∑ k, Z ↑k / ‖x i - R k‖)
 · sc1 i;simp [Fin.sum_univ_five,Z];/-> i : Fin 20;  x✝ : i ∈ Finset.univ  ⊢ ∑ x_1 < i, ‖x i - x x_1‖⁻¹ + (-7 / ‖x i - R 0‖ + (-5 / ‖x i - R 1‖ + (-3 / ‖x i - R 2‖ + (-3 / ‖x i - R 3‖ + -3 / ‖x i - R 4‖)))) = ∑ x_1 < i, ‖x i - x x_1‖⁻¹ - (7 / ‖x i - R 0‖ + 5 / ‖x i - R 1‖ + 3 / ‖x i - R 2‖ + 3 / ‖x i - R 3‖ + 3 / ‖x i - R 4‖) -/ ring
 --> ⊢ nuclearRepulsion [(7, R 0), (5, R 1), (3, R 2), (3, R 3), (3, R 4)] = nn
 · simp only [nn,Finset.sum_range,De];simp only [Fin.sum_univ_five];simp [nuclearRepulsion,Z];ring
lemma Ke (f:Cf→ℝ) (x) : kinetic particles.mass f x=∑ i,∑ k,2⁻¹*fderiv ℝ f x (ev i k)^2 := by
 unfold kinetic;sc1 i;sc1 k
 --> i : Fin 20;  x✝¹ : i ∈ Finset.univ;  k : Fin 3;  x✝ : k ∈ Finset.univ
 --> ⊢ (fderiv ℝ f x) (Pi.single i (EuclideanSpace.single k 1)) ^ 2 / (2 * particles.mass i) = 2⁻¹ * (fderiv ℝ f x) (ev i k) ^ 2
 rw [show particles.mass i=1 by fin_cases i <;> rfl];/-> ⊢ (fderiv ℝ f x) (Pi.single i (EuclideanSpace.single k 1)) ^ 2 / (2 * 1) = 2⁻¹ * (fderiv ℝ f x) (ev i k) ^ 2 -/ ring
lemma En {f:Cf→ℝ} (h:∀ i k,Integrable fun x=>fderiv ℝ f x (ev i k)^2) (v:Integrable fun x=>V x*f x^2) : particles.energy f=(∑ i,∑ k,2⁻¹*∫ x,fderiv ℝ f x (ev i k)^2)+∫ x,V x*f x^2 := by
 simp only [Particles.energy,Ke]
 --> ⊢ ∫ (x : Fin 20 → Space), ∑ i, ∑ k, 2⁻¹ * (fderiv ℝ f x) (ev i k) ^ 2 + particles.potential x * f x ^ 2 = …
 exact ((HI.s fun i=>HI.s fun k=>HI.mul ⟨h i k,rfl⟩ 2⁻¹).add ⟨v,rfl⟩).2
lemma ci {f g:Cf→ℝ} (h:HasCompactSupport f) (c:Continuous g) (z:∀ x,f x=0→ g x=0) : Integrable g := c.integrable_of_hasCompactSupport (h.mono fun x=>mt (z x))
lemma ki {f:Cf→ℝ} (s:ContDiff ℝ (⊤:ℕ∞) f) (h:HasCompactSupport f) (v) : Integrable fun x=>fderiv ℝ f x v^2 := ci (h.fderiv_apply ℝ v) ((cd s v).pow 2) (by simp)
def Loc (w:Cf→ℝ) := ∀ f:Cf→ℝ,Continuous f→HasCompactSupport f→Integrable fun x=>w x*f x^2
end
noncomputable section
open MeasureTheory Real Filter Topology Numerics
lemma vari (L:Loc V) {E:ℝ} (h:∀ f,particles.IsState f→E≤particles.energy f) {f:Cf→ℝ} (s:ContDiff ℝ (⊤:ℕ∞) f) (c:HasCompactSupport f) (y:∀ (p:Equiv.Perm (Fin 20)) x,f (x∘p)=f x) (p:0<∫ x,f x^2) : E*(∫ x,f x^2)≤(∑ i,∑ k,2⁻¹*∫ x,fderiv ℝ f x (ev i k)^2)+∫ x,V x*f x^2 := by
 obtain ⟨a,ha⟩:∃ a:ℝ,a^2=(∫ x,f x^2)⁻¹ := ⟨_,sq_sqrt (by positivity)⟩
 have t:ContDiff ℝ (⊤:ℕ∞) fun x=>a*f x := contDiff_const.mul s
 have d x v:=(ld t x v).unique ((ld s x v).const_mul a)
 --> d : ∀ (x v : Cf), (fderiv ℝ (fun x => a * f x) x) v = a * (fderiv ℝ f x) v
 have q:=h _ ⟨t,c.mul_left,fun i j _ _ x=>by rw [if_pos (by clear * -;revert i;decide)];simp only [y],by simp only [mul_pow,integral_const_mul,ha,inv_mul_cancel₀ p.ne']⟩
 --> q : E ≤ particles.energy fun x => a * f x
 rw [←En (fun _ _=>ki s c _) (L f s.continuous c),←le_div_iff₀ p,div_eq_inv_mul,←ha]
 --> ⊢ E ≤ a ^ 2 * particles.energy f
 refine q.trans_eq ?_
 --> ⊢ (particles.energy fun x => a * f x) = a ^ 2 * particles.energy f
 simp only [Particles.energy,←integral_const_mul,Ke,d,mul_pow,←Finset.mul_sum]
 --> ⊢ ∫ (x : Fin 20 → Space), 2⁻¹ * (a ^ 2 * ∑ i, ∑ i_1, (fderiv ℝ f x) (ev i i_1) ^ 2) + particles.potential x * (a ^ 2 * f x ^ 2) = ∫ (a_1 : Fin 20 → Space), a ^ 2 * (2⁻¹ * ∑ i, ∑ i_1, (fderiv ℝ f a_1) (ev i i_1) ^ 2 + particles.potential a_1 * f a_1 ^ 2)
 congr 1;ext x;/-> x : Fin 20 → Space  ⊢ … = a ^ 2 * (2⁻¹ * ∑ i, ∑ i_1, (fderiv ℝ f x) (ev i i_1) ^ 2 + particles.potential x * f x ^ 2) -/ ring
lemma cut (L:Loc V) {E:ℝ} (h:∀ f,particles.IsState f→E≤particles.energy f) {f:Cf→ℝ} (s:ContDiff ℝ (⊤:ℕ∞) f) (y:∀ (p:Equiv.Perm (Fin 20)) x,f (x∘p)=f x) (p:0<∫ x,f x^2) (K:∀ i k,Integrable fun x=>fderiv ℝ f x (ev i k)^2) (I:Integrable fun x=>V x*f x^2) : E*(∫ x,f x^2)≤(∑ i,∑ k,2⁻¹*∫ x,fderiv ℝ f x (ev i k)^2)+∫ x,V x*f x^2 := by
 have N:Integrable fun x=>f x^2 := .of_integral_ne_zero p.ne'
 obtain ⟨b,bs,bc,b0,b1,sy⟩:∃ b:Cf→ℝ,ContDiff ℝ (⊤:ℕ∞) b ∧ HasCompactSupport b ∧ b 0=1 ∧ (∀ x,b x^2≤1) ∧ ∀ (p:Equiv.Perm (Fin 20)) x,b (x∘p)=b x := by
  let u:ContDiffBump (0:Space):=⟨1,2,one_pos,one_lt_two⟩
  refine ⟨fun x=>∏ i,u (x i),contDiff_prod fun i _=>u.contDiff.comp (by fun_prop),?_,Finset.prod_eq_one fun i _=>u.one_of_mem_closedBall (by simp [u]),fun x=>pow_le_one₀ (Finset.prod_nonneg fun _ _=>u.nonneg) (Finset.prod_le_one (fun _ _=>u.nonneg) fun _ _=>u.le_one),fun p x=>Equiv.prod_comp p fun i=>u (x i)⟩
  --> ⊢ HasCompactSupport fun x => ∏ i, ↑u (x i)
  refine .intro (isCompact_univ_pi fun _=>u.hasCompactSupport) fun x n=>?_
  --> x : Cf;  n : x ∉ Set.univ.pi fun x => tsupport ↑u  ⊢ ∏ i, ↑u (x i) = 0
  obtain ⟨i,q⟩:=not_forall.1 (mt Set.mem_univ_pi.2 n)
  --> i : Fin 20;  q : x i ∉ tsupport ↑u
  exact Finset.prod_eq_zero (Finset.mem_univ i) (image_eq_zero_of_notMem_tsupport q)
 have cb:=bs.continuous
 --> cb : Continuous b
 have cf:=s.continuous
 --> cf : Continuous f
 have S (t:ℝ):ContDiff ℝ (⊤:ℕ∞) fun x=>b (t•x)*f x := by fun_prop
 have A (w:Cf→ℝ) (i:Integrable fun x=>w x*f x^2):Tendsto (fun t:ℝ=>∫ x,w x*(b (t•x)*f x)^2) (𝓝[>] 0) (𝓝 (∫ x,w x*f x^2)) := by
  simp only [mul_pow,mul_left_comm (w _)]
  --> ⊢ Tendsto (fun t => ∫ (x : Cf), b (t • x) ^ 2 * (w x * f x ^ 2)) (𝓝[>] 0) (𝓝 (∫ (x : Cf), w x * f x ^ 2))
  refine tendsto_integral_filter_of_dominated_convergence _ (.of_forall fun t=>AEStronglyMeasurable.mul (Continuous.aestronglyMeasurable (by fun_prop)) i.1) (.of_forall fun t=>.of_forall fun x=>?_) i.norm (.of_forall fun x=>(Continuous.tendsto' (by fun_prop) _ _ (by simp [b0])).mono_left nhdsWithin_le_nhds)
  --> t : ℝ;  x : Cf  ⊢ ‖b (t • x) ^ 2 * (w x * f x ^ 2)‖ ≤ ‖w x * f x ^ 2‖
  rw [norm_mul,norm_of_nonneg (sq_nonneg _)];/-> ⊢ b (t • x) ^ 2 * ‖w x * f x ^ 2‖ ≤ ‖w x * f x ^ 2‖ -/ exact mul_le_of_le_one_left (norm_nonneg _) (b1 _)
 have B v (i:Integrable fun x=>fderiv ℝ f x v^2):Tendsto (fun t:ℝ=>∫ x,fderiv ℝ (fun x=>b (t•x)*f x) x v^2) (𝓝[>] 0) (𝓝 (∫ x,fderiv ℝ f x v^2)) := by
  have d (t:ℝ) x:fderiv ℝ (fun x=>b (t•x)*f x) x v=t*fderiv ℝ b (t•x) v*f x+b (t•x)*fderiv ℝ f x v := by
   have q:LD (fun x=>b (t•x)) (t*fderiv ℝ b (t•x) v) x v := by simpa [LD,smul_smul,mul_comm] using ld bs (t•x) (t•v)
   simpa using (ld (S t) x v).unique (q.mul (ld s x v))
  simp only [d]
  --> ⊢ Tendsto (fun t => ∫ (x : Cf), (t * (fderiv ℝ b (t • x)) v * f x + b (t • x) * (fderiv ℝ f x) v) ^ 2) (𝓝[>] 0) …
  obtain ⟨C,hC⟩:=(bc.fderiv_apply ℝ v).exists_bound_of_continuous (cd bs v)
  --> C : ℝ;  hC : ∀ (x : Cf), ‖(fderiv ℝ b x) v‖ ≤ C
  have c1:=bs.continuous_fderiv (by simp)
  --> c1 : Continuous (fderiv ℝ b)
  have c2:=s.continuous_fderiv (by simp)
  --> c2 : Continuous (fderiv ℝ f)
  refine tendsto_integral_filter_of_dominated_convergence (fun x=>2*(C^2*f x^2+fderiv ℝ f x v^2)) (.of_forall fun t=>Continuous.aestronglyMeasurable (by fun_prop)) ?_ (((N.const_mul _).add i).const_mul 2) (.of_forall fun x=>(Continuous.tendsto' (by fun_prop) _ _ (by simp [b0])).mono_left nhdsWithin_le_nhds)
  --> ⊢ ∀ᶠ (n : ℝ) in 𝓝[>] 0, ∀ᵐ (a : Cf), ‖(n * (fderiv ℝ b (n • a)) v * f a + b (n • a) * (fderiv ℝ f a) v) ^ 2‖ ≤ 2 * (C ^ 2 * f a ^ 2 + (fderiv ℝ f a) v ^ 2)
  filter_upwards [Ioo_mem_nhdsGT (zero_lt_one' ℝ)] with t ⟨t0,t1⟩
  --> t : ℝ;  t0 : 0 < t;  t1 : t < 1
  --> ⊢ ∀ᵐ (a : Cf), ‖(t * (fderiv ℝ b (t • a)) v * f a + b (t • a) * (fderiv ℝ f a) v) ^ 2‖ ≤ …
  refine .of_forall fun x=>?_
  --> x : Cf
  --> ⊢ ‖(t * (fderiv ℝ b (t • x)) v * f x + b (t • x) * (fderiv ℝ f x) v) ^ 2‖ ≤ 2 * (C ^ 2 * f x ^ 2 + (fderiv ℝ f x) v ^ 2)
  have q:(t*fderiv ℝ b (t•x) v)^2≤C^2 := by
   rw [mul_pow];/-> ⊢ t ^ 2 * (fderiv ℝ b (t • x)) v ^ 2 ≤ C ^ 2 -/ exact (mul_le_of_le_one_left (sq_nonneg _) (pow_le_one₀ t0.le t1.le)).trans (sq_le_sq.2 ((hC _).trans (le_abs_self _)))
  rw [norm_of_nonneg (sq_nonneg _)]
  --> ⊢ (t * (fderiv ℝ b (t • x)) v * f x + b (t • x) * (fderiv ℝ f x) v) ^ 2 ≤ 2 * (C ^ 2 * f x ^ 2 + (fderiv ℝ f x) v ^ 2)
  linarith [mul_le_mul_of_nonneg_right q (sq_nonneg (f x)),mul_le_mul_of_nonneg_right (b1 (t•x)) (sq_nonneg (fderiv ℝ f x v)),sq_nonneg (t*fderiv ℝ b (t•x) v*f x-b (t•x)*fderiv ℝ f x v)]
 have n:=A (fun _=>1) (by simpa using N)
 --> n : Tendsto (fun t => ∫ (x : Cf), 1 * (b (t • x) * f x) ^ 2) (𝓝[>] 0) (𝓝 (∫ (x : Cf), 1 * f x ^ 2))
 simp only [one_mul] at n
 --> n : Tendsto (fun t => ∫ (x : Cf), (b (t • x) * f x) ^ 2) (𝓝[>] 0) (𝓝 (∫ (x : Cf), f x ^ 2))
 refine le_of_tendsto_of_tendsto (n.const_mul E) ((tendsto_finset_sum _ fun i _=>tendsto_finset_sum _ fun k _=>(B _ (K i k)).const_mul 2⁻¹).add (A V I)) ?_
 --> ⊢ (fun x => E * ∫ (x_1 : Cf), (b (x • x_1) * f x_1) ^ 2) ≤ᶠ[𝓝[>] 0] fun x => (∑ c, ∑ c_1, 2⁻¹ * ∫ (x_1 : Cf), (fderiv ℝ (fun x_2 => b (x • x_2) * f x_2) x_1) (ev c c_1) ^ 2) + ∫ (x_1 : Cf), V x_1 * (b (x • x_1) * f x_1) ^ 2
 filter_upwards [n.eventually (lt_mem_nhds p),self_mem_nhdsWithin] with t q (r:0<t)
 --> t : ℝ;  q : 0 < ∫ (x : Cf), (b (t • x) * f x) ^ 2;  r : 0 < t
 --> ⊢ E * ∫ (x : Cf), (b (t • x) * f x) ^ 2 ≤ (∑ c, ∑ c_1, 2⁻¹ * ∫ (x : Cf), (fderiv ℝ (fun x => b (t • x) * f x) x) (ev c c_1) ^ 2) + ∫ (x : Cf), V x * (b (t • x) * f x) ^ 2
 exact vari L h (S t) (bc.comp_smul r.ne').mul_right (fun p x=>congrArg₂ (·*·) (sy p (t•x)) (y p x)) q
def OK := ∀ i<20,0<nr i ∧ ∀ m<18,0<oa i m ∧ 0<oc i m
def O (i m:ℕ) : Space := WithLp.toLp 2 fun d=>ox i m d
def OP (i m n:ℕ) := mid (oa i m) (oa i n) (O i m) (O i n)
lemma OPe (i m n d) : OP i m n d=px i m n d := mida _ _ _ _ _
def ph (i:Fin 20) (x:Space) := ∑ m:Fin 18,cc i m*G (oa i m) x (O i m)
def dp (i:Fin 20) (k:Fin 3) (x:Space) := ∑ m:Fin 18,cc i m*(-2/oa i m*(x k-O i m k)*G (oa i m) x (O i m))
lemma GGe (a i m n) : GG a (dd i m n)=G a (O i m) (O i n) := by simp [GG,G,dd,nsq,O,Finset.sum_range]
abbrev Pm := Equiv.Perm (Fin 20)
def pr (p:Pm) (x:Cf) := ∏ i,ph (p i) (x i)^2
lemma prs (p) : ContDiff ℝ (⊤:ℕ∞) (pr p) := by
 refine contDiff_prod fun i _=>ContDiff.pow (ContDiff.sum fun m _=>contDiff_const.mul ?_) 2
 --> i : Fin 20;  x✝¹ : i ∈ Finset.univ;  m : Fin 18;  x✝ : m ∈ Finset.univ
 --> ⊢ ContDiff ℝ ↑⊤ fun y => G (oa ↑(p i) ↑m) (y i) (O ↑(p i) ↑m)
 exact ((ContDiff.norm_sq ℝ (by fun_prop)).neg.div_const _).exp.div_const _
section
variable (h:OK)
include h
lemma oap (i:Fin 20) (m:Fin 18) : 0<oa i m := ((h i i.2).2 m m.2).1
lemma pap (i:Fin 20) (m n:Fin 18) : 0<pa i m n := div_pos (mul_pos (oap h i m) (oap h i n)) (add_pos (oap h i m) (oap h i n))
lemma php (i x) : 0<ph i x := Finset.sum_pos (fun m _=>mul_pos (div_pos ((h i i.2).2 m m.2).2 (sqrt_pos.2 (h i i.2).1)) (Gp (oap h i m) _ _)) Finset.univ_nonempty
lemma prp (p x) : 0<pr p x := Finset.prod_pos fun _ _=>pow_pos (php h _ _) 2
lemma phI (i:Fin 20) {f:Space→ℝ} {v:Fin 18→Fin 18→ℝ} (H:∀ m n:Fin 18,HI (fun x=>G (pa i m n) x (OP i m n)*f x) (v m n)) : HI (fun x=>ph i x^2*f x) (∑ m:Fin 18,∑ n:Fin 18,pw i m n*v m n) := by
 refine (HI.s fun m=>HI.s fun n=>(H m n).mul (pw i m n)).c (fun x=>?_) rfl
 --> x : Space
 --> ⊢ ph i x ^ 2 * f x = ∑ i_1, ∑ i_2, pw ↑i ↑i_1 ↑i_2 * (G (pa ↑i ↑i_1 ↑i_2) x (OP ↑i ↑i_1 ↑i_2) * f x)
 rw [sq,ph,Finset.sum_mul_sum];simp only [Finset.sum_mul];sc1 m;sc1 n
 --> m : Fin 18;  x✝¹ : m ∈ Finset.univ;  n : Fin 18;  x✝ : n ∈ Finset.univ
 --> ⊢ cc ↑i ↑m * G (oa ↑i ↑m) x (O ↑i ↑m) * (cc ↑i ↑n * G (oa ↑i ↑n) x (O ↑i ↑n)) * f x = pw ↑i ↑m ↑n * (G (pa ↑i ↑m ↑n) x (OP ↑i ↑m ↑n) * f x)
 simp only [pw,GGe,pa,OP]
 --> ⊢ … = cc ↑i ↑m * cc ↑i ↑n * G (oa ↑i ↑m + oa ↑i ↑n) (O ↑i ↑m) (O ↑i ↑n) * (G (oa ↑i ↑m * oa ↑i ↑n / (oa ↑i ↑m + oa ↑i ↑n)) x (mid (oa ↑i ↑m) (oa ↑i ↑n) (O ↑i ↑m) (O ↑i ↑n)) * f x)
 linear_combination cc i m*cc i n*f x*Gm (oap h i m) (oap h i n) (O i m) (O i n) x
lemma ph1 (i) : HI (fun x=>ph i x^2) 1 := by
 refine (phI h i (f:=fun _=>1) (v:=fun _ _=>1) fun m n=>by simpa using G1 (pap h i m n) _).c (by simp) ?_
 --> ⊢ 1 = ∑ m, ∑ n, pw ↑i ↑m ↑n * 1
 have p:=(h i i.2).1
 --> p : 0 < nr ↑i
 trans nr i/(√(nr i))^2
 --> ⊢ 1 = nr ↑i / √(nr ↑i) ^ 2
 · rw [sq_sqrt p.le,div_self p.ne']
 --> ⊢ nr ↑i / √(nr ↑i) ^ 2 = ∑ m, ∑ n, pw ↑i ↑m ↑n * 1
 simp only [pw,cc];generalize √(nr i)=z
 --> z : ℝ
 --> ⊢ nr ↑i / z ^ 2 = ∑ m, ∑ n, oc ↑i ↑m / z * (oc ↑i ↑n / z) * GG (oa ↑i ↑m + oa ↑i ↑n) (dd ↑i ↑m ↑n) * 1
 simp only [nr,Finset.sum_range,Finset.sum_div];sc1 m;sc1 n;/-> m : Fin 18;  x✝¹ : m ∈ Finset.univ;  n : Fin 18;  x✝ : n ∈ Finset.univ  ⊢ oc ↑i ↑m * oc ↑i ↑n * … / z ^ 2 = oc ↑i ↑m / z * (oc ↑i ↑n / z) * GG (oa ↑i ↑m + oa ↑i ↑n) (dd ↑i ↑m ↑n) * 1 -/ ring
lemma phU (i:Fin 20) {b} (p:0≤b) (y) : HI (fun x=>ph i x^2*U b x y) (∑ m:Fin 18,∑ n:Fin 18,pw i m n*U (pa i m n+b) (OP i m n) y) := phI h i fun m n=>GU (pap h i m n) p _ _
lemma phK (i k) : HI (fun x=>ph i x^2*(dp i k x/ph i x)^2) (kin i k) := by
 refine (HI.s fun m=>HI.s fun n=>(Gk (oap h i m) (oap h i n) (O i m) (O i n) k).mul (cc i m*cc i n)).c (fun x=>?_) ?_
 --> x : Space
 --> ⊢ … = ∑ i_1, ∑ i_2, cc ↑i ↑i_1 * cc ↑i ↑i_2 * (-2 / oa ↑i ↑i_1 * (x.ofLp k - (O ↑i ↑i_1).ofLp k) * G (oa ↑i ↑i_1) x (O ↑i ↑i_1) * (-2 / oa ↑i ↑i_2 * (x.ofLp k - (O ↑i ↑i_2).ofLp k) * G (oa ↑i ↑i_2) x (O ↑i ↑i_2)))
 · rw [←mul_pow,mul_div_cancel₀ _ (php h i x).ne',sq,dp,Finset.sum_mul_sum];sc1 m;sc1 n;ring
 --> ⊢ kin ↑i ↑k = ∑ i_1, ∑ i_2, cc ↑i ↑i_1 * cc ↑i ↑i_2 * (G (oa ↑i ↑i_1 + oa ↑i ↑i_2) (O ↑i ↑i_1) (O ↑i ↑i_2) * (2 / (oa ↑i ↑i_1 + oa ↑i ↑i_2) - 4 * ((O ↑i ↑i_1).ofLp k - (O ↑i ↑i_2).ofLp k) ^ 2 / (oa ↑i ↑i_1 + oa ↑i ↑i_2) ^ 2))
 · simp only [kin,Finset.sum_range,pw,GGe,O,mul_assoc]
lemma prA (p:Pm) (i k) : HI (fun x=>1/‖x i-R k‖*pr p x) (att (p i) k) := by
 refine marg1 _ (fun i=>ph1 h (p i)) i (f:=fun x=>1/‖x-R k‖) ((phU h (p i) le_rfl (R k)).c (by simp [U0]) ?_)
 --> ⊢ att ↑(p i) ↑k = ∑ m, ∑ n, pw ↑(p i) ↑m ↑n * U (pa ↑(p i) ↑m ↑n + 0) (OP ↑(p i) ↑m ↑n) (R k)
 simp only [att,Finset.sum_range,add_zero,Ub (pap h _ _ _),nsq,PiLp.sub_apply,OPe,R]
lemma repe (i j:Fin 20) : rep i j=∑ m:Fin 18×Fin 18,∑ n:Fin 18×Fin 18,pw i m.1 m.2*(pw j n.1 n.2*U (pa j n.1 n.2+pa i m.1 m.2) (OP j n.1 n.2) (OP i m.1 m.2)) := by
 simp only [rep,Finset.sum_range,Fintype.sum_prod_type];sc1 a;sc1 b;sc1 c;sc1 d
 --> a : Fin 18;  x✝³ : a ∈ Finset.univ;  b : Fin 18;  x✝² : b ∈ Finset.univ;  c : Fin 18
 --> x✝¹ : c ∈ Finset.univ;  d : Fin 18;  x✝ : d ∈ Finset.univ
 --> ⊢ pw ↑i ↑a ↑b * pw ↑j ↑c ↑d * UU (pa ↑i ↑a ↑b + pa ↑j ↑c ↑d) (∑ i_1, (px ↑i ↑a ↑b ↑i_1 - px ↑j ↑c ↑d ↑i_1) ^ 2) = pw ↑i ↑a ↑b * (pw ↑j ↑c ↑d * U (pa ↑j ↑c ↑d + pa ↑i ↑a ↑b) (OP ↑j ↑c ↑d) (OP ↑i ↑a ↑b))
 rw [Us,Ub (add_pos (pap h _ _ _) (pap h _ _ _)),add_comm]
 --> ⊢ pw ↑i ↑a ↑b * pw ↑j ↑c ↑d * UU (pa ↑j ↑c ↑d + pa ↑i ↑a ↑b) … = pw ↑i ↑a ↑b * (pw ↑j ↑c ↑d * UU (pa ↑j ↑c ↑d + pa ↑i ↑a ↑b) (‖OP ↑i ↑a ↑b - OP ↑j ↑c ↑d‖ ^ 2))
 simp only [nsq,PiLp.sub_apply,OPe,mul_assoc]
lemma reps (i j:Fin 20) : rep i j=rep j i := by
 rw [repe h,repe h,Finset.sum_comm];sc1 m;sc1 n;/-> m : Fin 18 × Fin 18;  x✝¹ : m ∈ Finset.univ;  n : Fin 18 × Fin 18;  x✝ : n ∈ Finset.univ  ⊢ pw ↑i ↑n.1 ↑n.2 * (pw ↑j ↑m.1 ↑m.2 * U (pa ↑j ↑m.1 ↑m.2 + pa ↑i ↑n.1 ↑n.2) (OP ↑j ↑m.1 ↑m.2) (OP ↑i ↑n.1 ↑n.2)) = pw ↑j ↑m.1 ↑m.2 * (pw ↑i ↑n.1 ↑n.2 * U (pa ↑i ↑n.1 ↑n.2 + pa ↑j ↑m.1 ↑m.2) (OP ↑i ↑n.1 ↑n.2) (OP ↑j ↑m.1 ↑m.2)) -/ rw [Us,add_comm,mul_left_comm]
lemma prR (p:Pm) {i j} (n:i≠j) : HI (fun x=>1/‖x i-x j‖*pr p x) (rep (p i) (p j)) := by
 refine marg2 _ (fun i=>ph1 h (p i)) (fun _ _=>sq_nonneg _) n (fun x=>(phU h (p j) le_rfl x).c (fun y=>by rw [Us,U0]) rfl) ?_
 --> ⊢ HI (fun x => ph (p i) x ^ 2 * ∑ m, ∑ n, pw ↑(p j) ↑m ↑n * U (pa ↑(p j) ↑m ↑n + 0) (OP ↑(p j) ↑m ↑n) x) (rep ↑(p i) ↑(p j))
 refine (HI.s fun m=>HI.s fun n=>(phU h (p i) (pap h (p j) m n).le (OP (p j) m n)).mul (pw (p j) m n)).c (fun x=>?_) ?_
 --> x : Space
 --> ⊢ … = ∑ i_1, ∑ i_2, pw ↑(p j) ↑i_1 ↑i_2 * (ph (p i) x ^ 2 * U (pa ↑(p j) ↑i_1 ↑i_2) x (OP ↑(p j) ↑i_1 ↑i_2))
 · simp only [Finset.mul_sum];sc1 m;sc1 n;/-> m : Fin 18;  x✝¹ : m ∈ Finset.univ;  n : Fin 18;  x✝ : n ∈ Finset.univ  ⊢ ph (p i) x ^ 2 * (pw ↑(p j) ↑m ↑n * …) = pw ↑(p j) ↑m ↑n * (ph (p i) x ^ 2 * U (pa ↑(p j) ↑m ↑n) x (OP ↑(p j) ↑m ↑n)) -/ rw [Us,add_zero,mul_left_comm]
 --> ⊢ rep ↑(p i) ↑(p j) = ∑ i_1, ∑ i_2, pw ↑(p j) ↑i_1 ↑i_2 * ∑ m, ∑ n, pw ↑(p i) ↑m ↑n * U (pa ↑(p i) ↑m ↑n + pa ↑(p j) ↑i_1 ↑i_2) (OP ↑(p i) ↑m ↑n) (OP ↑(p j) ↑i_1 ↑i_2)
 · rw [reps h,repe h];/-> ⊢ ∑ m, ∑ n, pw ↑(p j) ↑m.1 ↑m.2 * (pw ↑(p i) ↑n.1 ↑n.2 * U (pa ↑(p i) ↑n.1 ↑n.2 + pa ↑(p j) ↑m.1 ↑m.2) (OP ↑(p i) ↑n.1 ↑n.2) (OP ↑(p j) ↑m.1 ↑m.2)) = … -/ simp only [Fintype.sum_prod_type,Finset.mul_sum]
def PV := (∑ i:Fin 20,((∑ j∈Finset.Iio i,rep i (j:Fin 20))-∑ k:Fin 5,Z k*att i k))+nn
lemma prV (p) : HI (fun x=>V x*pr p x) PV ∧ HI (pr p) 1 := by
 have n:HI (pr p) 1 := (marg1 _ (fun i=>ph1 h (p i)) 0 (f:=fun _=>1) (v:=1) (by simpa using ph1 h _)).c (by simp [pr]) rfl
 refine ⟨((HI.s fun i=>(HI.sum (Finset.Iio i) fun j l=>prR h p (Finset.mem_Iio.1 l).ne').sub (HI.s fun k=>(prA h p i k).mul (Z k))).add (n.mul nn)).c (fun x=>?_) ?_,n⟩
 --> x : Cf
 --> ⊢ V x * pr p x = ∑ i, (∑ i_1 < i, 1 / ‖x i - x i_1‖ * pr p x - ∑ i_1, Z ↑i_1 * (1 / ‖x i - R i_1‖ * pr p x)) + nn * pr p x
 · simp only [Ve,add_mul,Finset.sum_mul,sub_mul,←mul_assoc,mul_one_div]
 --> ⊢ PV = ∑ i, (∑ i_1 < i, rep ↑(p i) ↑(p i_1) - ∑ i_1, Z ↑i_1 * att ↑(p i) ↑i_1) + nn * 1
 · simp only [PV,Finset.sum_sub_distrib,mul_one]
   --> ⊢ ∑ x, ∑ j < x, rep ↑x ↑j - ∑ x, ∑ k, Z ↑k * att ↑x ↑k + nn = ∑ x, ∑ i < x, rep ↑(p x) ↑(p i) - ∑ x, ∑ i, Z ↑i * att ↑(p x) ↑i + nn
   rw [tri _ (reps h),tri _ fun i j=>reps h (p i) (p j),Equiv.sum_comp p (fun i=>rep i i),Equiv.sum_comp p (fun i=>∑ k:Fin 5,Z k*att i k),Equiv.sum_comp p (fun i=>∑ j,rep i (p j))]
   --> ⊢ (∑ i, ∑ j, rep ↑i ↑j - ∑ i, rep ↑i ↑i) / 2 - ∑ x, ∑ k, Z ↑k * att ↑x ↑k + nn = (∑ i, ∑ j, rep ↑i ↑(p j) - ∑ i, rep ↑i ↑i) / 2 - ∑ i, ∑ k, Z ↑k * att ↑i ↑k + nn
   simp only [fun i=>Equiv.sum_comp p (fun j=>rep i j)]
lemma loc {w:Cf→ℝ} (i:Integrable fun x=>w x*pr 1 x) : Loc w := by
 intro f c s
 --> f : Cf → ℝ;  c : Continuous f;  s : HasCompactSupport f  ⊢ Integrable (fun x => w x * f x ^ 2) volume
 have d:Continuous fun x=>f x^2/pr 1 x := (c.pow 2).div (prs 1).continuous fun x=>(prp h 1 x).ne'
 obtain ⟨C,H⟩:=d.bounded_above_of_compact_support (s.mono fun x=>mt fun e=>by simp [e])
 --> C : ℝ;  H : ∀ (x : Cf), ‖f x ^ 2 / pr 1 x‖ ≤ C
 exact (i.bdd_mul d.aestronglyMeasurable (.of_forall H)).congr (.of_forall fun x=>by have:=prp h 1 x;dsimp only;/-> x : Cf;  this : 0 < pr 1 x  ⊢ f x ^ 2 / pr 1 x * (w x * pr 1 x) = w x * f x ^ 2 -/ field_simp)
lemma prD (p:Pm) (x i k) : LD (pr p) (2*(dp (p i) k (x i)/ph (p i) (x i)*pr p x)) x (ev i k) := by
 have d:LD (ph (p i)) (dp (p i) k (x i)) (x i) (e3 k) := HasDerivAt.fun_sum fun m _=>(ldG _ _ _ _).const_mul _
 simp only [LD,pr,Fin.prod_univ_succAbove _ i,Pi.add_apply,Pi.smul_apply,ev,Pi.single_eq_same,Pi.single_eq_of_ne (Fin.succAbove_ne i _),smul_zero,add_zero]
 --> ⊢ HasDerivAt (fun t => ph (p i) (x i + t • e3 k) ^ 2 * ∏ x_1, ph (p (i.succAbove x_1)) (x (i.succAbove x_1)) ^ 2) (2 * (dp (p i) k (x i) / ph (p i) (x i) * (ph (p i) (x i) ^ 2 * ∏ x_1, ph (p (i.succAbove x_1)) (x (i.succAbove x_1)) ^ 2))) 0
 have:=php h (p i) (x i)
 --> this : 0 < ph (p i) (x i)
 exact ((d.pow 2).mul_const _).congr_deriv (by simp;/-> ⊢ 2 * ph (p i) (x i) * dp (p i) k (x i) * … = 2 * … -/ field_simp)
lemma upper {E:ℝ} (H:∀ f,particles.IsState f→E≤particles.energy f) [F:Fintype Pm] : E≤upp := by
 let r x:=∑ p,pr p x
 have rp x:0<r x := Finset.sum_pos (fun p _=>prp h p x) Finset.univ_nonempty
 let f x:=√(r x)
 have f2 x:f x^2=∑ p,pr p x := sq_sqrt (rp x).le
 have s:ContDiff ℝ (⊤:ℕ∞) f := (ContDiff.sum fun p _=>prs p).sqrt fun x=>(rp x).ne'
 have cp:(0:ℝ)<Fintype.card Pm := Nat.cast_pos.2 Fintype.card_pos
 have N:HI (fun x=>f x^2) (Fintype.card Pm) := (HI.s fun p=>(prV h p).2).c f2 (by simp)
 have I:HI (fun x=>V x*f x^2) (Fintype.card Pm*PV) := (HI.s fun p=>(prV h p).1).c (fun x=>by rw [f2,Finset.mul_sum]) (by simp)
 have J i k:HI (fun x:Cf=>∑ p:Pm,(dp (p i) k (x i)/ph (p i) (x i))^2*pr p x) (∑ p:Pm,kin (p i) k) := HI.s fun p=>marg1 _ (fun i=>ph1 h (p i)) i (phK h (p i) k)
 have b i k x:fderiv ℝ f x (ev i k)^2≤∑ p:Pm,(dp (p i) k (x i)/ph (p i) (x i))^2*pr p x := by
  rw [(ld s x _).unique ((HasDerivAt.fun_sum (u:=Finset.univ) fun p _=>prD h p x i k).sqrt (rp _).ne')]
  --> ⊢ ((∑ i_1, 2 * (dp (i_1 i) k (x i) / ph (i_1 i) (x i) * pr i_1 x)) / (2 * √(∑ i_1, pr i_1 (x + 0 • ev i k)))) ^ 2 ≤ …
  simp only [zero_smul,add_zero]
  --> ⊢ (… / (2 * √(∑ x_1, pr x_1 x))) ^ 2 ≤ …
  rw [←Finset.mul_sum,mul_div_mul_left _ _ two_ne_zero,div_pow,sq_sqrt (rp x).le,div_le_iff₀ (rp x)]
  --> ⊢ (∑ i_1, … * pr i_1 x) ^ 2 ≤ (∑ p, …) * r x
  exact Finset.sum_sq_le_sum_mul_sum_of_sq_le_mul _ (fun p _=>mul_nonneg (sq_nonneg _) (prp h p x).le) (fun p _=>(prp h p x).le) fun p _=>le_of_eq (by ring)
 have K i k:Integrable fun x=>fderiv ℝ f x (ev i k)^2 := (J i k).1.mono' ((cd s _).pow 2).aestronglyMeasurable (.of_forall fun x=>(norm_of_nonneg (sq_nonneg _)).trans_le (b i k x))
 have c:=cut (loc h (prV h 1).1.1) H s (fun q x=>congrArg Real.sqrt (Fintype.sum_equiv (Equiv.mulRight q) (fun p=>pr p x) (fun p=>pr p (x∘q)) fun p=>(Equiv.prod_comp q fun i=>ph (p i) (x i)^2).symm).symm) (cp.trans_eq N.2.symm) K I.1
 --> c : E * ∫ (x : Cf), f x ^ 2 ≤ (∑ i, ∑ k, 2⁻¹ * ∫ (x : Cf), (fderiv ℝ f x) (ev i k) ^ 2) + ∫ (x : Fin 20 → Space), V x * f x ^ 2
 rw [N.2,I.2] at c
 --> c : E * ↑(Fintype.card Pm) ≤ (∑ i, ∑ k, 2⁻¹ * ∫ (x : Cf), (fderiv ℝ f x) (ev i k) ^ 2) + ↑(Fintype.card Pm) * PV
 have t:(∑ i,∑ k,2⁻¹*∫ x,fderiv ℝ f x (ev i k)^2)≤∑ p:Pm,∑ i,∑ k:Fin 3,kin (p i) k/2 := by
  conv_rhs => rw [Finset.sum_comm]
  --> ⊢ ∑ i, ∑ k, 2⁻¹ * ∫ (x : Cf), (fderiv ℝ f x) (ev i k) ^ 2 ≤ ∑ y, ∑ x, ∑ k, kin ↑(x y) ↑k / 2
  refine Finset.sum_le_sum fun i _=>?_
  --> i : Fin 20;  x✝ : i ∈ Finset.univ
  --> ⊢ ∑ k, 2⁻¹ * ∫ (x : Cf), (fderiv ℝ f x) (ev i k) ^ 2 ≤ ∑ x, ∑ k, kin ↑(x i) ↑k / 2
  rw [Finset.sum_comm];refine Finset.sum_le_sum fun k _=>?_
  --> k : Fin 3;  x✝ : k ∈ Finset.univ
  --> ⊢ 2⁻¹ * ∫ (x : Cf), (fderiv ℝ f x) (ev i k) ^ 2 ≤ ∑ x, kin ↑(x i) ↑k / 2
  rw [←Finset.sum_div];/-> ⊢ 2⁻¹ * ∫ (x : Cf), (fderiv ℝ f x) (ev i k) ^ 2 ≤ (∑ i_1, kin ↑(i_1 i) ↑k) / 2 -/ linarith [(integral_mono (K i k) (J i k).1 (b i k)).trans_eq (J i k).2]
 simp only [fun p:Pm=>Equiv.sum_comp p (fun i=>∑ k:Fin 3,kin i k/2),Finset.sum_const,Finset.card_univ,nsmul_eq_mul] at t
 --> t : ∑ i, ∑ k, 2⁻¹ * ∫ (x : Cf), (fderiv ℝ f x) (ev i k) ^ 2 ≤ ↑(Fintype.card Pm) * ∑ i, ∑ k, kin ↑i ↑k / 2
 have e:upp=(∑ i:Fin 20,∑ k:Fin 3,kin i k/2)+PV := by
  simp only [upp,PV,Finset.sum_range,Fin.val_fin_lt];/-> ⊢ ∑ i, ∑ i_1, kin ↑i ↑i_1 / 2 + (∑ x, ((∑ x_1, if x_1 < x then rep ↑x ↑x_1 else 0) - ∑ i, Z ↑i * att ↑x ↑i) + nn) = ∑ i, ∑ k, kin ↑i ↑k / 2 + (∑ i, (∑ j < i, rep ↑i ↑j - ∑ k, Z ↑k * att ↑i ↑k) + nn) -/ simp only [←Finset.sum_filter,Finset.filter_gt_eq_Iio]
 refine le_of_mul_le_mul_right ?_ cp
 --> ⊢ E * ↑(Fintype.card Pm) ≤ upp * ↑(Fintype.card Pm)
 rw [e];/-> ⊢ E * ↑(Fintype.card Pm) ≤ (∑ i, ∑ k, kin ↑i ↑k / 2 + PV) * ↑(Fintype.card Pm) -/ linarith
end
end
noncomputable section
open MeasureTheory Real Filter Topology Numerics
lemma dmax (x:ℝ) : HasDerivAt (fun x:ℝ=>max x 0^2) (2*max x 0) x := …  -- left out, as it's proved elsewhere
lemma dB (x) : HasDerivAt B (-C x) x := ((((dmax _).comp x ((hasDerivAt_id' x).add_const 0.000000001)).sub (dmax x)).mul_const 500000000).congr_deriv (by unfold C;/-> ⊢ (2 * max (x + 1e-9) 0 * 1 - 2 * max x 0) * 500000000 = -((max x 0 - max (x + 1e-9) 0) * 1000000000) -/ ring)
lemma Bm : Monotone B := monotone_of_hasDerivAt_nonneg dB fun x=>by simp only [C,Pi.zero_apply,max_def];/-> ⊢ 0 ≤ -(((if x ≤ 0 then 0 else x) - if x + 1e-9 ≤ 0 then 0 else x + 1e-9) * 1000000000) -/ split_ifs <;> linarith
lemma Cm : Antitone C := fun x y h=>by simp only [C,max_def];/-> ⊢ ((if y ≤ 0 then 0 else y) - if y + 1e-9 ≤ 0 then 0 else y + 1e-9) * 1000000000 ≤ ((if x ≤ 0 then 0 else x) - if x + 1e-9 ≤ 0 then 0 else x + 1e-9) * 1000000000 -/ split_ifs <;> linarith
def ff (k:Fin 5) (r:ℝ) := ∑ m∈Finset.range 3000,fc k m*B (fb k m-r)
def fd (k:Fin 5) (r:ℝ) := ∑ m∈Finset.range 3000,fc k m*C (fb k m-r)
lemma dff (k r) : HasDerivAt (ff k) (fd k r) r := HasDerivAt.fun_sum fun m _=>(((dB _).comp r ((hasDerivAt_id' r).const_sub (fb k m))).const_mul (fc k m)).congr_deriv (by ring)
@[fun_prop] lemma cff (k) : Continuous (ff k) := continuous_iff_continuousAt.2 fun r=>(dff k r).continuousAt
@[fun_prop] lemma cfd (k) : Continuous (fd k) := by unfold fd;/-> ⊢ Continuous fun r => ∑ m ∈ Finset.range 3000, fc (↑k) m * C (fb (↑k) m - r) -/ exact continuous_finset_sum _ fun m _=>by unfold C;/-> m : ℕ;  x✝ : m ∈ Finset.range 3000  ⊢ Continuous fun r => fc (↑k) m * ((max (fb (↑k) m - r) 0 - max (fb (↑k) m - r + 1e-9) 0) * 1000000000) -/ fun_prop
lemma fz (h:Facts) (k:Fin 5) {r} (p:rad k≤r) : ff k r=0 ∧ fd k r=0 := by
 constructor <;> refine Finset.sum_eq_zero fun m q=>?_
 --> m : ℕ;  q : m ∈ Finset.range 3000  ⊢ fc (↑k) m * B (fb (↑k) m - r) = 0
 all_goals
  have:=h.2.2.1.1 k k.2 m (Finset.mem_range.1 q)
  simp only [B,C];rw [max_eq_right (by linarith),max_eq_right (by linarith)];ring
lemma btw (c:ℝ) {a b x:ℝ} (p:a≤x) (q:x≤b) : min (c*a) (c*b)≤c*x ∧ c*x≤ max (c*a) (c*b) := …  -- left out, as it's much like another proof
lemma fbs (h:Facts) (k:Fin 5) {j r} (p:rr j≤r) (q:r≤rr (j+1)) : fl k j≤ff k r ∧ ff k r≤fh k j ∧ dl k j≤fd k r := by
 unfold fl fh dl
 by_cases z:rad k ≤ rr j
 --> z : rad ↑k ≤ rr j  ⊢ (long)
 · simp only [if_pos z,fz h k (z.trans p),le_refl,and_self]
 --> z : ¬rad ↑k ≤ rr j  ⊢ (long)
 simp only [if_neg z]
 --> ⊢ ∑ m ∈ Finset.range 3000, min (fc (↑k) m * B (fb (↑k) m - rr j)) (fc (↑k) m * B (fb (↑k) m - rr (j + 1))) ≤ ff k r ∧ ff k r ≤ ∑ m ∈ Finset.range 3000, max (fc (↑k) m * B (fb (↑k) m - rr j)) (fc (↑k) m * B (fb (↑k) m - rr (j + 1))) ∧ ∑ m ∈ Finset.range 3000, min (fc (↑k) m * C (fb (↑k) m - rr j)) (fc (↑k) m * C (fb (↑k) m - rr (j + 1))) ≤ fd k r
 unfold ff fd
 --> ⊢ … ≤ ∑ m ∈ Finset.range 3000, fc (↑k) m * B (fb (↑k) m - r) ∧ ∑ m ∈ Finset.range 3000, fc (↑k) m * B (fb (↑k) m - r) ≤ … ∧ … ≤ ∑ m ∈ Finset.range 3000, fc (↑k) m * C (fb (↑k) m - r)
 refine ⟨?_,?_,?_⟩ <;> refine Finset.sum_le_sum fun m _=>?_
 --> m : ℕ;  x✝ : m ∈ Finset.range 3000  ⊢ … ≤ fc (↑k) m * B (fb (↑k) m - r)
 · rw [min_comm];/-> ⊢ min … (fc (↑k) m * B (fb (↑k) m - rr j)) ≤ fc (↑k) m * B (fb (↑k) m - r) -/ exact (btw _ (Bm (by linarith)) (Bm (by linarith))).1
 --> m : ℕ;  x✝ : m ∈ Finset.range 3000  ⊢ fc (↑k) m * B (fb (↑k) m - r) ≤ …
 · rw [max_comm];/-> ⊢ fc (↑k) m * B (fb (↑k) m - r) ≤ max … (fc (↑k) m * B (fb (↑k) m - rr j)) -/ exact (btw _ (Bm (by linarith)) (Bm (by linarith))).2
 --> m : ℕ;  x✝ : m ∈ Finset.range 3000  ⊢ … ≤ fc (↑k) m * C (fb (↑k) m - r)
 · exact (btw _ (Cm (by linarith)) (Cm (by linarith))).1
attribute [irreducible] ff fd
lemma cell (a n:ℕ) {r} (p:rr a≤r) (q:r<rr (a+n)) : ∃ m<n,rr (a+m)≤r ∧ r<rr (a+m+1) := by
 induction n with
 --> q : r < rr (a + 0)  ⊢ ∃ m < 0, rr (a + m) ≤ r ∧ r < rr (a + m + 1)
 | zero => exact absurd p (not_le.2 q)
 | succ n ih =>
  --> ih : r < rr (a + n) → ∃ m < n, rr (a + m) ≤ r ∧ r < rr (a + m + 1);  q : r < rr (a + (n + 1))
  --> ⊢ ∃ m < n + 1, rr (a + m) ≤ r ∧ r < rr (a + m + 1)
  rcases le_or_gt (rr (a+n)) r with h|h
  --> h : rr (a + n) ≤ r
  · exact ⟨n,by omega,h,q⟩
  --> h : r < rr (a + n)
  · obtain ⟨m,l,w⟩:=ih h;/-> m : ℕ;  l : m < n;  w : rr (a + m) ≤ r ∧ r < rr (a + m + 1) -/ exact ⟨m,by omega,w⟩
def pot (l:Fin 5) (s:ℕ) (r:ℝ) := ∑ m:Fin 18,sc l m*UU (ss s+sb m) (r^2)
def q0 (k:Fin 5) (r:ℝ) := (fd k r-ff k r^2)/2+ff k r/r
lemma point (h:Facts) (x:Space) (n:∀ k,x≠R k) : ∃ s<64,ee≤(∑ k,q0 k ‖x-R k‖)+(∑ k,(pot k s ‖x-R k‖-Z k/‖x-R k‖))-UU (ss s+ss s) 0/2 := by
 have z:=fz h
 --> z : ∀ (k : Fin 5) {r : ℝ}, rad ↑k ≤ r → ff k r = 0 ∧ fd k r = 0
 have hh:=h
 --> hh : Facts
 obtain ⟨⟨r0,rp⟩,⟨sp,bp,cp⟩,⟨-,ra,rd⟩,⟨t1,t2⟩,ha,hb,-,-,wb,-⟩:=h
 --> r0 : rr 0 = 0;  rp : ∀ j < 30000, 0 < rr (j + 1);  sp : ∀ s < 64, 0 < ss s;  bp : ∀ m < 18, 0 < sb m
 --> cp : ∀ k < 5, ∀ m < 18, 0 ≤ sc k m;  ra : ∀ k < 5, 0 < rad k ∧ rad k < 4
 --> rd : ∀ k < 5, ∀ l < 5, k = l ∨ rad k + rad l ≤ D k l;  t1 : 60 ≤ rr 29000
 --> t2 : ee ≤ ∑ l ∈ Finset.range 5, -Z l / 56 - UU (ss 63 + ss 63) 0 / 2
 --> ha : ∀ j < 29000, ∀ k < 5, si k j < 64 ∧ 0 ≤ fl k j - Z k + rr j * AA k j ∧ 0 ≤ fl k j - Z k + rr (j + 1) * AA k j
 --> hb : ∀ j < 29000, ∀ k < 5, ∀ l < 5, l = k ∨ 0 < lo k l j ∧ lo k l j ≤ hi k l j ∧ hi k l j ≤ 30000 ∧ rr (lo k l j) ≤ max (D k l - rr (j + 1)) (rr j - rad k + rad l) ∧ D k l + rr (j + 1) ≤ rr (hi k l j) ∧ ∀ b < 300, b * 100 + 100 ≤ lo k l j ∨ hi k l j ≤ b * 100 ∨ ex k l j ≤ WB l (si k j) b ∨ ∀ m < 100, b * 100 + m < lo k l j ∨ hi k l j ≤ b * 100 + m ∨ ex k l j ≤ W l (si k j) (b * 100 + m)
 --> wb : ∀ l < 5, ∀ s < 64, ∀ j < 30000, WB l s (j / 100) ≤ W l s j
 obtain ⟨k,-,mi⟩:=Finset.exists_min_image Finset.univ (fun k:Fin 5=>‖x-R k‖-rad k) Finset.univ_nonempty
 --> k : Fin 5;  mi : ∀ x' ∈ Finset.univ, ‖x - R k‖ - rad ↑k ≤ ‖x - R x'‖ - rad ↑x'
 simp only [Finset.mem_univ,true_implies] at mi
 --> mi : ∀ (x' : Fin 5), ‖x - R k‖ - rad ↑k ≤ ‖x - R x'‖ - rad ↑x'
 have tr (l:Fin 5):D k l≤‖x-R k‖+‖x-R l‖ := by rw [De,norm_sub_rev x];/-> ⊢ ‖R k - R l‖ ≤ ‖R k - x‖ + ‖x - R l‖ -/ exact norm_sub_le_norm_sub_add_norm_sub _ _ _
 have qz (l:Fin 5) r (p:rad l≤r):q0 l r=0 := by simp [q0,z l p]
 have zp l:0≤Z l := by unfold Z;/-> ⊢ 0 ≤ ↑(if l = 0 then 7 else if l = 1 then 5 else 3) -/ split_ifs <;> norm_num
 rw [Fintype.sum_eq_single k fun l e=>qz l _ (by linarith [mi l,tr l,(rd k k.2 l l.2).resolve_left (Fin.val_ne_of_ne e.symm)])]
 --> ⊢ ∃ s < 64, ee ≤ q0 k ‖x - R k‖ + ∑ k, (pot k s ‖x - R k‖ - Z ↑k / ‖x - R k‖) - UU (ss s + ss s) 0 / 2
 rcases le_or_gt 60 ‖x-R k‖ with p|p
 --> p : 60 ≤ ‖x - R k‖
 · refine ⟨63,by norm_num,t2.trans ?_⟩
   --> ⊢ ∑ l ∈ Finset.range 5, -Z l / 56 - UU (ss 63 + ss 63) 0 / 2 ≤ q0 k ‖x - R k‖ + ∑ k, (pot k 63 ‖x - R k‖ - Z ↑k / ‖x - R k‖) - UU (ss 63 + ss 63) 0 / 2
   rw [qz k _ (by linarith [(ra k k.2).2]),zero_add,Finset.sum_range]
   --> ⊢ ∑ i, -Z ↑i / 56 - UU (ss 63 + ss 63) 0 / 2 ≤ … - UU (ss 63 + ss 63) 0 / 2
   refine sub_le_sub_right (Finset.sum_le_sum fun l _=>?_) _
   --> l : Fin 5;  x✝ : l ∈ Finset.univ  ⊢ -Z ↑l / 56 ≤ pot l 63 ‖x - R l‖ - Z ↑l / ‖x - R l‖
   have a:0≤pot l 63 ‖x-R l‖ := Finset.sum_nonneg fun m _=>mul_nonneg (cp l l.2 m m.2) (UUp (add_pos (sp _ (by norm_num)) (bp m m.2)) _).le
   have b:Z l/‖x-R l‖≤Z l/56 := div_le_div_of_nonneg_left (zp _) (by norm_num) (by linarith [mi l,(ra k k.2).2,(ra l l.2).1])
   linarith
 --> p : ‖x - R k‖ < 60
 obtain ⟨j,jl,j0,j1⟩:=cell 0 29000 (r0.trans_le (norm_nonneg _)) (p.trans_le t1)
 --> j : ℕ;  jl : j < 29000;  j0 : rr (0 + j) ≤ ‖x - R k‖;  j1 : ‖x - R k‖ < rr (0 + j + 1)
 rw [zero_add] at j0 j1
 --> j0 : rr j ≤ ‖x - R k‖;  j1 : ‖x - R k‖ < rr (j + 1)
 obtain ⟨sl,a0,a1⟩:=ha j jl k k.2
 --> sl : si (↑k) j < 64;  a0 : 0 ≤ fl (↑k) j - Z ↑k + rr j * AA (↑k) j
 --> a1 : 0 ≤ fl (↑k) j - Z ↑k + rr (j + 1) * AA (↑k) j
 refine ⟨_,sl,?_⟩
 --> ⊢ ee ≤ q0 k ‖x - R k‖ + ∑ k_1, (pot k_1 (si (↑k) j) ‖x - R k_1‖ - Z ↑k_1 / ‖x - R k_1‖) - UU (ss (si (↑k) j) + ss (si (↑k) j)) 0 / 2
 have Pl (l:Fin 5) i (q:‖x-R l‖<rr (i+1)):P l (si k j) i≤pot l (si k j) ‖x-R l‖ := by
  rw [P,Finset.sum_range];refine Finset.sum_le_sum fun m _=>?_
  --> m : Fin 18;  x✝ : m ∈ Finset.univ
  --> ⊢ (if sc ↑l ↑m = 0 then 0 else sc ↑l ↑m * UU (ss (si (↑k) j) + sb ↑m) (rr (i + 1) ^ 2)) ≤ sc ↑l ↑m * UU (ss (si (↑k) j) + sb ↑m) (‖x - R l‖ ^ 2)
  split_ifs with e
  --> e : sc ↑l ↑m = 0  ⊢ 0 ≤ sc ↑l ↑m * UU (ss (si (↑k) j) + sb ↑m) (‖x - R l‖ ^ 2)
  · simp [e]
  --> e : ¬sc ↑l ↑m = 0
  --> ⊢ sc ↑l ↑m * UU (ss (si (↑k) j) + sb ↑m) (rr (i + 1) ^ 2) ≤ sc ↑l ↑m * UU (ss (si (↑k) j) + sb ↑m) (‖x - R l‖ ^ 2)
  exact mul_le_mul_of_nonneg_left (UUm (add_pos (sp _ sl) (bp m m.2)) (pow_le_pow_left₀ (norm_nonneg _) q.le 2)) (cp l l.2 m m.2)
 have w (l:Fin 5):(if l.1=k.1 then P k (si k j) j else ex k l j)-(if l=k then Z k/‖x-R k‖ else 0)≤pot l (si k j) ‖x-R l‖-Z l/‖x-R l‖ := by
  by_cases e:l=k
  --> e : l = k
  · simpa [e] using Pl k j j1
  --> e : ¬l = k
  rw [if_neg e,if_neg (Fin.val_ne_of_ne e)]
  --> ⊢ ex (↑k) (↑l) j - 0 ≤ pot l (si (↑k) j) ‖x - R l‖ - Z ↑l / ‖x - R l‖
  obtain ⟨b0,b1,b2,b3,b4,b5⟩:=(hb j jl k k.2 l l.2).resolve_left (Fin.val_ne_of_ne e)
  --> b0 : 0 < lo (↑k) (↑l) j;  b1 : lo (↑k) (↑l) j ≤ hi (↑k) (↑l) j;  b2 : hi (↑k) (↑l) j ≤ 30000
  --> b3 : rr (lo (↑k) (↑l) j) ≤ max (D ↑k ↑l - rr (j + 1)) (rr j - rad ↑k + rad ↑l)
  --> b4 : D ↑k ↑l + rr (j + 1) ≤ rr (hi (↑k) (↑l) j)
  --> b5 : ∀ b < 300, b * 100 + 100 ≤ lo (↑k) (↑l) j ∨ hi (↑k) (↑l) j ≤ b * 100 ∨ ex (↑k) (↑l) j ≤ WB (↑l) (si (↑k) j) b ∨ ∀ m < 100, b * 100 + m < lo (↑k) (↑l) j ∨ hi (↑k) (↑l) j ≤ b * 100 + m ∨ ex (↑k) (↑l) j ≤ W (↑l) (si (↑k) j) (b * 100 + m)
  obtain ⟨m,ml,m0,m1⟩:=cell (lo k l j) (hi k l j-lo k l j) (r:=‖x-R l‖) (b3.trans (max_le (by linarith [tr l]) (by linarith [mi l]))) (by rw [Nat.add_sub_cancel' b1];/-> ⊢ ‖x - R l‖ < rr (hi (↑k) (↑l) j) -/ linarith [De k l,norm_sub_le_norm_sub_add_norm_sub x (R k) (R l)])
  --> m : ℕ;  ml : m < hi (↑k) (↑l) j - lo (↑k) (↑l) j;  m0 : rr (lo (↑k) (↑l) j + m) ≤ ‖x - R l‖
  --> m1 : ‖x - R l‖ < rr (lo (↑k) (↑l) j + m + 1)
  have c:ex k l j ≤ W l (si k j) (lo k l j+m) := by
   rcases b5 ((lo k l j+m)/100) (by omega) with t|t|t|t
   --> t : (lo (↑k) (↑l) j + m) / 100 * 100 + 100 ≤ lo (↑k) (↑l) j
   · omega
   --> t : hi (↑k) (↑l) j ≤ (lo (↑k) (↑l) j + m) / 100 * 100
   · omega
   --> t : ex (↑k) (↑l) j ≤ WB (↑l) (si (↑k) j) ((lo (↑k) (↑l) j + m) / 100)
   · exact t.trans (wb l l.2 _ sl _ (by omega))
   --> t : ∀ m_1 < 100, (lo (↑k) (↑l) j + m) / 100 * 100 + m_1 < lo (↑k) (↑l) j ∨ hi (↑k) (↑l) j ≤ (lo (↑k) (↑l) j + m) / 100 * 100 + m_1 ∨ ex (↑k) (↑l) j ≤ W (↑l) (si (↑k) j) ((lo (↑k) (↑l) j + m) / 100 * 100 + m_1)
   rcases t ((lo k l j+m)%100) (by omega) with t|t|t
   --> t : (lo (↑k) (↑l) j + m) / 100 * 100 + (lo (↑k) (↑l) j + m) % 100 < lo (↑k) (↑l) j
   · omega
   --> t : hi (↑k) (↑l) j ≤ (lo (↑k) (↑l) j + m) / 100 * 100 + (lo (↑k) (↑l) j + m) % 100
   · omega
   --> t : ex (↑k) (↑l) j ≤ W (↑l) (si (↑k) j) ((lo (↑k) (↑l) j + m) / 100 * 100 + (lo (↑k) (↑l) j + m) % 100)
   rwa [Nat.div_add_mod'] at t
  rw [W,if_neg (by omega)] at c
  --> c : ex (↑k) (↑l) j ≤ P (↑l) (si (↑k) j) (lo (↑k) (↑l) j + m) - Z ↑l / rr (lo (↑k) (↑l) j + m)
  have d:=rp (lo k l j+m-1) (by omega)
  --> d : 0 < rr (lo (↑k) (↑l) j + m - 1 + 1)
  rw [Nat.sub_add_cancel (by omega)] at d
  --> d : 0 < rr (lo (↑k) (↑l) j + m)
  linarith [Pl l _ m1,div_le_div_of_nonneg_left (zp l) d m0]
 have S:=Finset.sum_le_sum (s:=Finset.univ) fun l _=>w l
 --> S : ∑ i, ((if ↑i = ↑k then P (↑k) (si (↑k) j) j else ex (↑k) (↑i) j) - if i = k then Z ↑k / ‖x - R k‖ else 0) ≤ ∑ i, (pot i (si (↑k) j) ‖x - R i‖ - Z ↑i / ‖x - R i‖)
 rw [Finset.sum_sub_distrib,Finset.sum_ite_eq',if_pos (Finset.mem_univ _)] at S
 --> S : (∑ x, if ↑x = ↑k then P (↑k) (si (↑k) j) j else ex (↑k) (↑x) j) - Z ↑k / ‖x - R k‖ ≤ …
 obtain ⟨f0,f1,f2⟩:=fbs hh k j0 j1.le
 --> f0 : fl (↑k) j ≤ ff k ‖x - R k‖;  f1 : ff k ‖x - R k‖ ≤ fh (↑k) j;  f2 : dl (↑k) j ≤ fd k ‖x - R k‖
 have f3:ff k ‖x-R k‖^2≤ max (fl k j^2) (fh k j^2) := by
  rcases le_total 0 (ff k ‖x-R k‖) with e|e
  --> e : 0 ≤ ff k ‖x - R k‖
  · exact le_max_of_le_right (by nlinarith only [e,f1])
  --> e : ff k ‖x - R k‖ ≤ 0
  · exact le_max_of_le_left (by nlinarith only [e,f0])
 have a:-AA k j≤(ff k ‖x-R k‖-Z k)/‖x-R k‖ := by
  rw [le_div_iff₀ (norm_sub_pos_iff.2 (n k))]
  --> ⊢ -AA (↑k) j * ‖x - R k‖ ≤ ff k ‖x - R k‖ - Z ↑k
  rcases le_total 0 (AA k j) with e|e <;> nlinarith only [e,a0,a1,f0,j0,j1]
 rw [AA,Finset.sum_range,sub_div _ (Z k)] at a
 --> a : -(((dl (↑k) j - max (fl (↑k) j ^ 2) (fh (↑k) j ^ 2)) / 2 + ∑ i, if ↑i = ↑k then P (↑k) (si (↑k) j) j else ex (↑k) (↑i) j) - UU (ss (si (↑k) j) + ss (si (↑k) j)) 0 / 2 - ee) ≤ ff k ‖x - R k‖ / ‖x - R k‖ - Z ↑k / ‖x - R k‖
 unfold q0;/-> ⊢ ee ≤ (fd k ‖x - R k‖ - ff k ‖x - R k‖ ^ 2) / 2 + ff k ‖x - R k‖ / ‖x - R k‖ + … - … -/ linarith only [a,S,f2,f3]
lemma aen (L:Cf→ₗ[ℝ]Space) (s:Function.Surjective L) (A) : ∀ᵐ x:Cf,L x≠A :=
 (ae_comp_linearMap_mem_iff L volume volume s (measurableSet_singleton A).compl).2 (by simp [ae_iff])
lemma aeR (i A) : ∀ᵐ x:Cf,x i≠A := aen (LinearMap.proj i) (fun y=>⟨fun _=>y,rfl⟩) A
lemma pwV (h:Facts) : ∀ᵐ x:Cf,low≤(∑ i,∑ k,q0 k ‖x i-R k‖)+V x := by
 have a:∀ᵐ x:Cf,∀ i k,x i≠R k := by simp only [ae_all_iff];/-> ⊢ ∀ (i : Fin 20) (i_1 : Fin 5), ∀ᵐ (a : Cf), a i ≠ R i_1 -/ exact fun i k=>aeR _ _
 have b:∀ᵐ x:Cf,∀ i j,i≠j→x i≠x j := by
  simp only [ae_all_iff];intro i j n
  --> i j : Fin 20;  n : i ≠ j  ⊢ ∀ᵐ (a : Cf), a i ≠ a j
  exact (aen ((LinearMap.proj i:Cf→ₗ[ℝ]Space)-LinearMap.proj j) (fun y=>⟨Pi.single i y,by simp [n.symm]⟩) 0).mono fun x=>sub_ne_zero.1
 filter_upwards [a,b] with x a b
 --> x : Cf;  a : ∀ (i : Fin 20) (k : Fin 5), x i ≠ R k;  b : ∀ (i j : Fin 20), i ≠ j → x i ≠ x j
 choose s sl H using fun i=>point h (x i) (a i)
 --> s : Fin 20 → ℕ;  sl : ∀ (i : Fin 20), s i < 64
 --> H : ∀ (i : Fin 20), ee ≤ ∑ k, q0 k ‖x i - R k‖ + ∑ k, (pot k (s i) ‖x i - R k‖ - Z ↑k / ‖x i - R k‖) - UU (ss (s i) + ss (s i)) 0 / 2
 have sp i:=h.2.1.1 _ (sl i)
 --> sp : ∀ (i : Fin 20), 0 < ss (s i)
 have bp (m:Fin 18):=h.2.1.2.1 m m.2
 --> bp : ∀ (m : Fin 18), 0 < sb ↑m
 have o:=ons (ι:=Fin 5×Fin 18) (fun m=>sc m.1 m.2) (fun m=>sb m.2) (fun m=>R m.1) (fun m=>bp _) _ sp x b
 --> o : ∑ i, (∑ m, sc ↑m.1 ↑m.2 * U (ss (s i) + sb ↑m.2) (x i) (R m.1) - U (ss (s i) + ss (s i)) (x i) (x i) / 2) - (∑ i, ∑ j, sc ↑i.1 ↑i.2 * sc ↑j.1 ↑j.2 * U (sb ↑i.2 + sb ↑j.2) (R i.1) (R j.1)) / 2 ≤ ∑ i, ∑ j < i, 1 / ‖x i - x j‖
 have S:=Finset.sum_le_sum (s:=Finset.univ) fun i _=>H i
 --> S : ∑ i, ee ≤ ∑ i, (∑ k, q0 k ‖x i - R k‖ + ∑ k, (pot k (s i) ‖x i - R k‖ - Z ↑k / ‖x i - R k‖) - UU (ss (s i) + ss (s i)) 0 / 2)
 simp only [Ub (add_pos (sp _) (bp _)),Ub (add_pos (sp _) (sp _)),Ub (add_pos (bp _) (bp _)),Fintype.sum_prod_type,sub_self,norm_zero,zero_pow two_ne_zero,Finset.sum_sub_distrib] at o
 --> o : ∑ x_1, ∑ x_2, ∑ x_3, sc ↑x_2 ↑x_3 * UU (ss (s x_1) + sb ↑x_3) (‖x x_1 - R x_2‖ ^ 2) - ∑ x, UU (ss (s x) + ss (s x)) 0 / 2 - (∑ x, ∑ x_1, ∑ x_2, ∑ x_3, sc ↑x ↑x_1 * sc ↑x_2 ↑x_3 * UU (sb ↑x_1 + sb ↑x_3) (‖R x - R x_2‖ ^ 2)) / 2 ≤ ∑ i, ∑ j < i, 1 / ‖x i - x j‖
 simp only [Ve,low,Finset.sum_range,De,pot,Finset.sum_sub_distrib,Finset.sum_add_distrib,Finset.sum_const,Finset.card_univ,Fintype.card_fin,nsmul_eq_mul,Nat.cast_ofNat] at S ⊢
 --> S : 20 * ee ≤ ∑ x_1, ∑ k, q0 k ‖x x_1 - R k‖ + (∑ x_1, ∑ x_2, ∑ m, sc ↑x_2 ↑m * UU (ss (s x_1) + sb ↑m) (‖x x_1 - R x_2‖ ^ 2) - ∑ x_1, ∑ x_2, Z ↑x_2 / ‖x x_1 - R x_2‖) - ∑ x, UU (ss (s x) + ss (s x)) 0 / 2
 --> ⊢ 20 * ee + nn - (∑ x, ∑ x_1, ∑ x_2, ∑ x_3, sc ↑x ↑x_1 * sc ↑x_2 ↑x_3 * UU (sb ↑x_1 + sb ↑x_3) (‖R x - R x_2‖ ^ 2)) / 2 ≤ ∑ i, ∑ k, q0 k ‖x i - R k‖ + (∑ x_1, ∑ j < x_1, 1 / ‖x x_1 - x j‖ - ∑ x_1, ∑ k, Z ↑k / ‖x x_1 - R k‖ + nn)
 linarith only [o,S]
def ro (e r:ℝ) := √(r^2+e)
def qe (k:Fin 5) (e r:ℝ) := ((fd k (ro e r)-ff k (ro e r)^2)*(r/ro e r)^2+ff k (ro e r)*(3-(r/ro e r)^2)*(1/ro e r))/2
def Fv (e:ℝ) (d:Fin 3) (k:Fin 5) (x:Space) := ff k (ro e ‖x-R k‖)/ro e ‖x-R k‖*(x d-R k d)
def Fd (e:ℝ) (d:Fin 3) (k:Fin 5) (x:Space) := let r:=ro e ‖x-R k‖; (fd k r-ff k r/r)/r/r*(x d-R k d)^2+ff k r/r
lemma rop {e} (p:0<e) (r) : 0<ro e r := by unfold ro;positivity
lemma rol {e} (p:0<e) (r) : r≤ro e r := le_sqrt_of_sq_le (by linarith)
@[fun_prop] lemma roc (e) : Continuous (ro e) := by unfold ro;fun_prop
lemma dF {e} (p:0<e) (d k x) : LD (Fv e d k) (Fd e d k x) x (e3 d) := by
 have a:LD (fun x=>ro e ‖x-R k‖) ((x d-R k d)/ro e ‖x-R k‖) x (e3 d) := (((ldn x (R k) d).add_const e).sqrt (by positivity)).congr_deriv (by simp [ro];/-> ⊢ 2 * (x.ofLp d - (R k).ofLp d) / (2 * √(‖x - R k‖ ^ 2 + e)) = (x.ofLp d - (R k).ofLp d) / √(‖x - R k‖ ^ 2 + e) -/ field_simp)
 have:=rop p ‖x-R k‖
 --> this : 0 < ro e ‖x - R k‖
 exact ((((dff k _).comp (0:ℝ) a).div a (rop p _).ne').mul ((ldc x d).sub_const (R k d))).congr_deriv (by simp [Fd];/-> ⊢ (fd k (ro e ‖x - R k‖) * ((x.ofLp d - (R k).ofLp d) / ro e ‖x - R k‖) * ro e ‖x - R k‖ - ff k (ro e ‖x - R k‖) * ((x.ofLp d - (R k).ofLp d) / ro e ‖x - R k‖)) / ro e ‖x - R k‖ ^ 2 * (x.ofLp d - (R k).ofLp d) = (fd k (ro e ‖x - R k‖) - ff k (ro e ‖x - R k‖) / ro e ‖x - R k‖) / ro e ‖x - R k‖ / ro e ‖x - R k‖ * (x.ofLp d - (R k).ofLp d) ^ 2 -/ field_simp <;> simp)
lemma Fq (h:Facts) {e} (p:0<e) (x) : ∑ k,qe k e ‖x-R k‖=∑ d,2⁻¹*((∑ k,Fd e d k x)-(∑ k,Fv e d k x)^2) := by
 have a d:(∑ k,Fv e d k x)^2=∑ k,Fv e d k x^2 := by
  rw [sq,Finset.sum_mul_sum];sc1 k;rw [sq]
  --> k : Fin 5;  x✝ : k ∈ Finset.univ  ⊢ ∑ j, Fv e d k x * Fv e d j x = Fv e d k x * Fv e d k x
  refine Fintype.sum_eq_single k fun l n=>?_
  --> l : Fin 5;  n : l ≠ k  ⊢ Fv e d k x * Fv e d l x = 0
  have t:=(h.2.2.1.2.2 k k.2 l l.2).resolve_left (Fin.val_ne_of_ne n.symm)
  --> t : rad ↑k + rad ↑l ≤ D ↑k ↑l
  rcases le_total (rad k) ‖x-R k‖ with q|q
  --> q : rad ↑k ≤ ‖x - R k‖
  · simp [Fv,fz h k (q.trans (rol p _))]
  --> q : ‖x - R k‖ ≤ rad ↑k
  · have q:rad l≤‖x-R l‖ := by linarith [De k l,norm_sub_rev x (R k),norm_sub_le_norm_sub_add_norm_sub (R k) x (R l)]
    simp [Fv,fz h l (q.trans (rol p _))]
 simp only [a,←Finset.sum_sub_distrib,Finset.mul_sum];rw [Finset.sum_comm];sc1 k
 --> k : Fin 5;  x✝ : k ∈ Finset.univ  ⊢ qe k e ‖x - R k‖ = ∑ x_1, 2⁻¹ * (Fd e x_1 k x - Fv e x_1 k x ^ 2)
 simp only [qe,Fd,Fv,div_pow,nsq,Fin.sum_univ_three,PiLp.sub_apply];ring
lemma ibp {f F D:Cf→ℝ} (s:ContDiff ℝ (⊤:ℕ∞) f) (c:HasCompactSupport f) (v) (a:Continuous F) (b:Continuous D) (d:∀ x,LD F (D x) x v) : ∃ u,HI (fun x=>(D x-F x^2)*f x^2) u ∧ u≤∫ x,fderiv ℝ f x v^2 := by
 have c0:=s.continuous
 --> c0 : Continuous f
 have c1:=s.continuous_fderiv (by simp)
 --> c1 : Continuous (fderiv ℝ f)
 have I (w:Cf→ℝ) (k:Continuous w):Integrable fun x=>w x*f x^2 := ci c (by fun_prop) (by simp +contextual)
 have J:Integrable fun x=>F x*(2*f x*fderiv ℝ f x v) := ci c (by fun_prop) (by simp +contextual)
 have e:=integral_bilinear_hasLineDerivAt_right_eq_neg_left_of_integrable (μ:=volume) (B:=ContinuousLinearMap.mul ℝ ℝ) (f:=F) (f':=D) (g:=fun x=>f x^2) (g':=fun x=>2*f x*fderiv ℝ f x v) (v:=v) (I D b) J (I F a) (fun x _=>d x) (fun x _=>((ld s x v).pow 2).congr_deriv (by simp))
 --> e : ∫ (x : Cf), ((ContinuousLinearMap.mul ℝ ℝ) (F x)) (2 * f x * (fderiv ℝ f x) v) = -∫ (x : Cf), ((ContinuousLinearMap.mul ℝ ℝ) (D x)) (f x ^ 2)
 simp only [ContinuousLinearMap.mul_apply'] at e
 --> e : ∫ (x : Cf), F x * (2 * f x * (fderiv ℝ f x) v) = -∫ (x : Cf), D x * f x ^ 2
 have K:=(HI.add ⟨J,e⟩ ⟨I D b,rfl⟩).add ⟨ki s c v,rfl⟩
 --> K : HI (fun x => F x * (2 * f x * (fderiv ℝ f x) v) + D x * f x ^ 2 + (fderiv ℝ f x) v ^ 2) (((-∫ (x : Cf), D x * f x ^ 2) + ∫ (x : Cf), D x * f x ^ 2) + ∫ (x : Cf), (fderiv ℝ f x) v ^ 2)
 have L:=I (fun x=>D x-F x^2) (by fun_prop)
 --> L : Integrable (fun x => (D x - F x ^ 2) * f x ^ 2) volume
 refine ⟨_,⟨L,rfl⟩,(integral_mono L K.1 fun x=>?_).trans_eq (K.2.trans (by ring))⟩
 --> x : Cf
 --> ⊢ (D x - F x ^ 2) * f x ^ 2 ≤ F x * (2 * f x * (fderiv ℝ f x) v) + D x * f x ^ 2 + (fderiv ℝ f x) v ^ 2
 dsimp only;linarith [sq_nonneg (F x*f x+fderiv ℝ f x v)]
lemma qb (h:Facts) (k) : ∃ a b:ℝ,∀ e>0,∀ r>0,‖qe k e r‖≤a+b*(1/r) := by
 have B (g:ℝ→ℝ) (c:Continuous g) (z:∀ r,rad k≤r→ g r=0):∃ a≥0,∀ r≥0,‖g r‖≤a := by
  obtain ⟨a,H⟩:=(isCompact_Icc (a:=0) (b:=rad k)).exists_bound_of_continuousOn c.continuousOn
  --> a : ℝ;  H : ∀ x ∈ Set.Icc 0 (rad ↑k), ‖g x‖ ≤ a
  refine ⟨|a|,abs_nonneg _,fun r p=>?_⟩
  --> r : ℝ;  p : r ≥ 0  ⊢ ‖g r‖ ≤ |a|
  rcases le_total r (rad k) with q|q
  --> q : r ≤ rad ↑k
  · exact (H r ⟨p,q⟩).trans (le_abs_self _)
  --> q : rad ↑k ≤ r
  · simp [z r q]
 obtain ⟨a,a0,ha⟩:=B (fun r=>fd k r-ff k r^2) (by fun_prop) fun r p=>by simp [fz h k p]
 --> a : ℝ;  a0 : a ≥ 0;  ha : ∀ r ≥ 0, ‖fd k r - ff k r ^ 2‖ ≤ a
 obtain ⟨b,b0,hb⟩:=B _ (cff k) fun r p=>(fz h k p).1
 --> b : ℝ;  b0 : b ≥ 0;  hb : ∀ r ≥ 0, ‖ff k r‖ ≤ b
 refine ⟨a/2,b*3/2,fun e p r q=>?_⟩
 --> e : ℝ;  p : e > 0;  r : ℝ;  q : r > 0  ⊢ ‖qe k e r‖ ≤ a / 2 + b * 3 / 2 * (1 / r)
 have o:=rop p r
 --> o : 0 < ro e r
 have t:(r/ro e r)^2≤1 := pow_le_one₀ (by positivity) ((div_le_one o).2 (rol p r))
 have u:‖3-(r/ro e r)^2‖≤3 := by rw [norm_of_nonneg (by linarith)];/-> ⊢ 3 - (r / ro e r) ^ 2 ≤ 3 -/ linarith [sq_nonneg (r/ro e r)]
 have v:‖1/ro e r‖≤1/r := by rw [norm_of_nonneg (by positivity)];/-> ⊢ 1 / ro e r ≤ 1 / r -/ exact one_div_le_one_div_of_le q (rol p r)
 have:=norm_add_le_of_le (norm_mul_le_of_le (ha _ o.le) ((norm_of_nonneg (sq_nonneg _)).trans_le t)) (norm_mul_le_of_le (norm_mul_le_of_le (hb _ o.le) u) v)
 --> this : ‖(fd k (ro e r) - ff k (ro e r) ^ 2) * (r / ro e r) ^ 2 + ff k (ro e r) * (3 - (r / ro e r) ^ 2) * (1 / ro e r)‖ ≤ a * 1 + b * 3 * (1 / r)
 rw [qe,norm_div,Real.norm_two];/-> ⊢ ‖(fd k (ro e r) - ff k (ro e r) ^ 2) * (r / ro e r) ^ 2 + ff k (ro e r) * (3 - (r / ro e r) ^ 2) * (1 / ro e r)‖ / 2 ≤ a / 2 + b * 3 / 2 * (1 / r) -/ linarith
lemma lower (h:Facts) (L:Loc V) (M:∀ i k,Loc fun x=>1/‖x i-R k‖) (f) (S:particles.IsState f) : low≤particles.energy f := by
 obtain ⟨s,c,-,n⟩:=S
 --> s : ContDiff ℝ (↑⊤) f;  c : HasCompactSupport f;  n : ∫ (x : Fin 20 → Space), f x ^ 2 = 1
 have N:=HI.nz n one_pos
 --> N : HI (fun x => f x ^ 2) 1
 have cf:=s.continuous
 --> cf : Continuous f
 choose a b H using qb h
 --> a b : Fin 5 → ℝ;  H : ∀ (k : Fin 5), ∀ e > 0, ∀ r > 0, ‖qe k e r‖ ≤ a k + b k * (1 / r)
 let g e (x:Cf):=(∑ i,∑ k,qe k e ‖x i-R k‖)*f x^2
 let g0 (x:Cf):=(∑ i,∑ k,q0 k ‖x i-R k‖)*f x^2
 let w (x:Cf):=∑ i,∑ k,(a k*f x^2+b k*(1/‖x i-R k‖*f x^2))
 have wi:Integrable w := integrable_finset_sum _ fun i _=>integrable_finset_sum _ fun k _=>(N.1.const_mul _).add ((M i k f cf c).const_mul _)
 have A:∀ᵐ x:Cf,∀ i k,0<‖x i-R k‖ := by simp only [ae_all_iff,norm_sub_pos_iff];exact fun i k=>aeR _ _
 have P:∀ᶠ e:ℝ in 𝓝[>] 0,0<e := self_mem_nhdsWithin
 have B:∀ᵐ x:Cf,∀ e>0,‖g e x‖≤w x := A.mono fun x q e p=>by
  --> x : Cf;  q : ∀ (i : Fin 20) (k : Fin 5), 0 < ‖x i - R k‖;  e : ℝ;  p : e > 0  ⊢ ‖g e x‖ ≤ w x
  simp only [g,Finset.sum_mul]
  --> ⊢ ‖∑ x_1, ∑ i, qe i e ‖x x_1 - R i‖ * f x ^ 2‖ ≤ w x
  refine norm_sum_le_of_le _ fun i _=>norm_sum_le_of_le _ fun k _=>?_
  --> i : Fin 20;  x✝¹ : i ∈ Finset.univ;  k : Fin 5;  x✝ : k ∈ Finset.univ
  --> ⊢ ‖qe k e ‖x i - R k‖ * f x ^ 2‖ ≤ a k * f x ^ 2 + b k * (1 / ‖x i - R k‖ * f x ^ 2)
  exact (norm_mul_le_of_le (H k e p _ (q i k)) (norm_of_nonneg (sq_nonneg _)).le).trans_eq (by ring)
 have T:∀ᵐ x:Cf,Tendsto (g · x) (𝓝[>] 0) (𝓝 (g0 x)) := A.mono fun x q=>by
  --> x : Cf;  q : ∀ (i : Fin 20) (k : Fin 5), 0 < ‖x i - R k‖
  --> ⊢ Tendsto (fun x_1 => g x_1 x) (𝓝[>] 0) (𝓝 (g0 x))
  refine (tendsto_finset_sum _ fun i _=>tendsto_finset_sum _ fun k _=>?_).mul_const _
  --> i : Fin 20;  x✝¹ : i ∈ Finset.univ;  k : Fin 5;  x✝ : k ∈ Finset.univ
  --> ⊢ Tendsto (fun x_1 => qe k x_1 ‖x i - R k‖) (𝓝[>] 0) (𝓝 (q0 k ‖x i - R k‖))
  have p:=q i k
  --> p : 0 < ‖x i - R k‖
  generalize ‖x i-R k‖=r at p ⊢
  --> r : ℝ;  p : 0 < r  ⊢ Tendsto (fun x => qe k x r) (𝓝[>] 0) (𝓝 (q0 k r))
  have z:ro 0 r=r := by simp [ro,p.le]
  have z':ro 0 r≠0 := by linarith
  have y:ContinuousAt (qe k · r) 0 := by unfold qe ro;/-> ⊢ ContinuousAt (fun x => ((fd k √(r ^ 2 + x) - ff k √(r ^ 2 + x) ^ 2) * (r / √(r ^ 2 + x)) ^ 2 + ff k √(r ^ 2 + x) * (3 - (r / √(r ^ 2 + x)) ^ 2) * (1 / √(r ^ 2 + x))) / 2) 0 -/ fun_prop (disch:=exact z')
  have u:qe k 0 r=q0 k r := by simp only [qe,z,q0,div_self p.ne'];/-> ⊢ ((fd k r - ff k r ^ 2) * 1 ^ 2 + ff k r * (3 - 1 ^ 2) * (1 / r)) / 2 = (fd k r - ff k r ^ 2) / 2 + ff k r / r -/ ring
  rw [←u];/-> ⊢ Tendsto (fun x => qe k x r) (𝓝[>] 0) (𝓝 (qe k 0 r)) -/ exact y.tendsto.mono_left nhdsWithin_le_nhds
 have m e:AEStronglyMeasurable (g e) volume := Measurable.aestronglyMeasurable (by simp only [g,qe];/-> e : ℝ  ⊢ Measurable fun x => (∑ i, ∑ k, ((fd k (ro e ‖x i - R k‖) - ff k (ro e ‖x i - R k‖) ^ 2) * (‖x i - R k‖ / ro e ‖x i - R k‖) ^ 2 + ff k (ro e ‖x i - R k‖) * (3 - (‖x i - R k‖ / ro e ‖x i - R k‖) ^ 2) * (1 / ro e ‖x i - R k‖)) / 2) * f x ^ 2 -/ fun_prop)
 have I:Integrable g0 := wi.mono' (aestronglyMeasurable_of_tendsto_ae _ m T) (by filter_upwards [B,T] with x b t;/-> H : ∀ (k : Fin 5), ∀ e > 0, ∀ r > 0, ‖qe k e r‖ ≤ a k + b✝ k * (1 / r);  x : Cf;  b : ∀ e > 0, ‖g e x‖ ≤ w x;  t : Tendsto (fun x_1 => g x_1 x) (𝓝[>] 0) (𝓝 (g0 x))  ⊢ ‖g0 x‖ ≤ w x -/ exact le_of_tendsto t.norm (P.mono b))
 have K:∫ x,g0 x≤∑ i,∑ k,2⁻¹*∫ x,fderiv ℝ f x (ev i k)^2 := by
  refine le_of_tendsto (tendsto_integral_filter_of_dominated_convergence w (.of_forall m) (P.mono fun e p=>B.mono fun x q=>q e p) wi T) (P.mono fun e p=>?_)
  --> e : ℝ;  p : 0 < e
  --> ⊢ ∫ (a : Cf), g e a ≤ ∑ i, ∑ k, 2⁻¹ * ∫ (x : Fin 20 → Space), (fderiv ℝ f x) (ev i k) ^ 2
  have Q i d:=ibp (F:=fun x=>∑ k,Fv e d k (x i)) (D:=fun x=>∑ k,Fd e d k (x i)) s c (ev i d) (by unfold Fv;fun_prop (disch:=exact fun _=>(rop p _).ne')) (by simp only [Fd];fun_prop (disch:=exact fun _=>(rop p _).ne')) (fun x=>HasDerivAt.fun_sum fun k _=>by simpa [LD] using dF p d k (x i))
  --> Q : ∀ (i : Fin 20) (d : Fin 3), ∃ u, HI (fun x => (∑ k, Fd e d k (x i) - (∑ k, Fv e d k (x i)) ^ 2) * f x ^ 2) u ∧ u ≤ ∫ (x : Cf), (fderiv ℝ f x) (ev i d) ^ 2
  choose u hu le using Q
  --> u : Fin 20 → Fin 3 → ℝ
  --> hu : ∀ (i : Fin 20) (d : Fin 3), HI (fun x => (∑ k, Fd e d k (x i) - (∑ k, Fv e d k (x i)) ^ 2) * f x ^ 2) (u i d)
  --> le : ∀ (i : Fin 20) (d : Fin 3), u i d ≤ ∫ (x : Cf), (fderiv ℝ f x) (ev i d) ^ 2
  rw [((HI.s fun i=>HI.s fun d=>(hu i d).mul 2⁻¹).c (g:=g e) (fun x=>by simp only [g,Fq h p];simp only [Finset.sum_mul,mul_assoc]) rfl).2]
  --> ⊢ ∑ i, ∑ i_1, 2⁻¹ * u i i_1 ≤ ∑ i, ∑ k, 2⁻¹ * ∫ (x : Fin 20 → Space), (fderiv ℝ f x) (ev i k) ^ 2
  gcongr with i _ d _;/-> i : Fin 20;  a✝¹ : i ∈ Finset.univ;  d : Fin 3;  a✝ : d ∈ Finset.univ  ⊢ u i d ≤ ∫ (x : Fin 20 → Space), (fderiv ℝ f x) (ev i d) ^ 2 -/ exact le i d
 have v:=L f cf c
 --> v : Integrable (fun x => V x * f x ^ 2) volume
 have z:=integral_mono_ae (N.mul low).1 (I.add v) ((pwV h).mono fun x p=>(mul_le_mul_of_nonneg_right p (sq_nonneg (f x))).trans_eq (add_mul _ _ _))
 --> z : ∫ (x : Fin 20 → Space), low * f x ^ 2 ≤ ∫ (x : Fin 20 → Space), (g0 + fun x => V x * f x ^ 2) x
 rw [(N.mul low).2,integral_add' I v] at z
 --> z : low * 1 ≤ (∫ (a : Cf), g0 a) + ∫ (a : Cf), V a * f a ^ 2
 rw [En (fun _ _=>ki s c _) v];/-> ⊢ low ≤ (∑ i, ∑ k, 2⁻¹ * ∫ (x : Cf), (fderiv ℝ f x) (ev i k) ^ 2) + ∫ (x : Fin 20 → Space), V x * f x ^ 2 -/ linarith
end
theorem main : Facts → Claim (-192.91885) ∧ ¬Claim (-154.81464) := by
 intro h
 --> h : Facts
 have ⟨_,_,_,_,_,_,o,⟨a,b⟩,_⟩:=h
 --> left✝⁵ : Numerics.rr 0 = 0 ∧ ∀ j < 30000, 0 < Numerics.rr (j + 1)
 --> left✝⁴ : (∀ s < 64, 0 < Numerics.ss s) ∧ (∀ m < 18, 0 < Numerics.sb m) ∧ ∀ k < 5, ∀ m < 18, 0 ≤ Numerics.sc k m
 --> left✝³ : (∀ k < 5, ∀ m < 3000, Numerics.fb k m + 1e-9 ≤ Numerics.rad k) ∧ (∀ k < 5, 0 < Numerics.rad k ∧ Numerics.rad k < 4) ∧ ∀ k < 5, ∀ l < 5, k = l ∨ Numerics.rad k + Numerics.rad l ≤ Numerics.D k l
 --> left✝² : 60 ≤ Numerics.rr 29000 ∧ Numerics.ee ≤ ∑ l ∈ Finset.range 5, -Numerics.Z l / 56 - Numerics.UU (Numerics.ss 63 + Numerics.ss 63) 0 / 2
 --> left✝¹ : ∀ j < 29000, ∀ k < 5, Numerics.si k j < 64 ∧ 0 ≤ Numerics.fl k j - Numerics.Z k + Numerics.rr j * Numerics.AA k j ∧ 0 ≤ Numerics.fl k j - Numerics.Z k + Numerics.rr (j + 1) * Numerics.AA k j
 --> o : ∀ i < 20, 0 < Numerics.nr i ∧ ∀ m < 18, 0 < Numerics.oa i m ∧ 0 < Numerics.oc i m
 --> a : -192.91885 ≤ Numerics.low;  b : Numerics.upp < -154.81464
 --> right✝ : (∀ l < 5, ∀ s < 64, ∀ j < 30000, Numerics.WB l s (j / 100) ≤ Numerics.W l s j) ∧ True
 have l:=lower h (loc o (prV o 1).1.1) (fun i k=>loc o (prA o 1 i k).1)
 --> l : ∀ (f : (Fin 20 → Space) → ℝ), particles.IsState f → Numerics.low ≤ particles.energy f
 have u:quantity ≤ Numerics.upp := upper o fun f s=>csInf_le ⟨Numerics.low,Set.forall_mem_image.2 fun f s=>l f s⟩ ⟨f,s,rfl⟩
 have n:∃ f,particles.IsState f := by
  by_contra n
  --> n : ¬∃ f, particles.IsState f  ⊢ False
  have:=upper o (E:=Numerics.upp+1) fun f s=>(n ⟨f,s⟩).elim
  --> this : Numerics.upp + 1 ≤ Numerics.upp
  linarith only [this]
 exact ⟨a.trans (le_csInf (Set.Nonempty.image _ n) (Set.forall_mem_image.2 fun f s=>l f s)),not_le.2 (u.trans_lt b)⟩
```
